# BClF⁺: electron repulsion: bounds proved in Lean

## Problem

I want rigorous lower and upper bounds on the electrons' repulsion energy in the ground state of the ion BClF⁺ (SMILES F[B+]Cl) with one F–B bond stretched to about 2.5 times its length. That is the mean of 1/rᵢⱼ summed over the pairs of electrons, in hartree. The Hamiltonian is the nonrelativistic Coulomb one, with fixed point nuclei, whose positions the Lean file below gives in bohr. If the lowest level is degenerate, I want the least value over its real wave functions.

## Result

The exact value is between 130.79106 and 345.96895. The bounds differ by 62% of the upper one.

## The claim in Lean 4

```lean
import Mathlib

open MeasureTheory

abbrev Space := EuclideanSpace ℝ (Fin 3)

/-- `N` quantum particles: their masses, their potential energy, and a condition on their wave function. -/
structure Particles (N : ℕ) where
  mass : Fin N → ℝ
  potential : (Fin N → Space) → ℝ
  Allowed : ((Fin N → Space) → ℝ) → Prop

def Particles.IsState {N : ℕ} (S : Particles N) (ψ : (Fin N → Space) → ℝ) : Prop :=
  ContDiff ℝ (⊤ : ℕ∞) ψ ∧ HasCompactSupport ψ ∧ S.Allowed ψ ∧ ∫ x, ψ x ^ 2 = 1

noncomputable def kinetic {N : ℕ} (mass : Fin N → ℝ) (ψ : (Fin N → Space) → ℝ)
    (x : Fin N → Space) : ℝ :=
  ∑ i, ∑ k, fderiv ℝ ψ x (Pi.single i (EuclideanSpace.single k 1)) ^ 2 / (2 * mass i)

noncomputable def Particles.energy {N : ℕ} (S : Particles N) (ψ : (Fin N → Space) → ℝ) : ℝ :=
  ∫ x, (kinetic S.mass ψ x + S.potential x * ψ x ^ 2)

noncomputable def Particles.groundEnergy {N : ℕ} (S : Particles N) : ℝ :=
  sInf (S.energy '' {ψ | S.IsState ψ})

/-- The Pauli principle for electrons, of which the first `up` have spin up and the rest spin down. -/
def Pauli {N : ℕ} (up : ℕ) (ψ : (Fin N → Space) → ℝ) : Prop :=
  ∀ i j : Fin N, i ≠ j → (i.val < up ↔ j.val < up) → ∀ x, ψ (x ∘ Equiv.swap i j) = -ψ x

/-- The Coulomb energy of electrons at `x`, among nuclei given as (charge, position). -/
noncomputable def coulomb {N : ℕ} (nuclei : List (ℝ × Space)) (x : Fin N → Space) : ℝ :=
  ∑ i, ((∑ j ∈ Finset.Iio i, 1 / ‖x i - x j‖) - (nuclei.map fun n => n.1 / ‖x i - n.2‖).sum)

/-- The Coulomb repulsion of the nuclei, with each pair counted once. -/
noncomputable def nuclearRepulsion : List (ℝ × Space) → ℝ
  | [] => 0
  | n :: rest => (rest.map fun m => n.1 * m.1 / ‖n.2 - m.2‖).sum + nuclearRepulsion rest

/-- `N` electrons, `up` of them with spin up, among fixed nuclei. -/
noncomputable def molecule (N up : ℕ) (nuclei : List (ℝ × Space)) : Particles N where
  mass _ := 1
  potential x := coulomb nuclei x + nuclearRepulsion nuclei
  Allowed := Pauli up

/-- The same particles, with a further condition on their wave function. -/
def Particles.restrict {N : ℕ} (S : Particles N) (P : ((Fin N → Space) → ℝ) → Prop) : Particles N :=
  { S with Allowed := fun ψ => S.Allowed ψ ∧ P ψ }

/-- The same particles, with `V` added to their potential energy. -/
def Particles.perturb {N : ℕ} (S : Particles N) (V : (Fin N → Space) → ℝ) : Particles N :=
  { S with potential := fun x => S.potential x + V x }

/-- The energy levels, by the min-max principle. They are counted from 0, with multiplicity. -/
noncomputable def Particles.level {N : ℕ} (S : Particles N) (k : ℕ) : ℝ :=
  sInf {E | ∃ ψ : Fin (k + 1) → (Fin N → Space) → ℝ, ∀ c : Fin (k + 1) → ℝ, ∑ a, c a ^ 2 = 1 →
    S.IsState (∑ a, c a • ψ a) ∧ S.energy (∑ a, c a • ψ a) ≤ E}

noncomputable def mean {N : ℕ} (f ψ : (Fin N → Space) → ℝ) : ℝ :=
  ∫ x, f x * ψ x ^ 2

/-- The value of `A` in the ground state, or its least value if there are several: the lower limit of
`A ψ` as the energy of `ψ` tends to the lowest. -/
noncomputable def Particles.groundValue {N : ℕ} (S : Particles N) (A : ((Fin N → Space) → ℝ) → ℝ) : ℝ :=
  sSup {a | ∃ ε > 0, ∀ ψ, S.IsState ψ → S.energy ψ ≤ S.groundEnergy + ε → a ≤ A ψ}

/-- The sum of `g` of the distance over the pairs of electrons, with each pair counted once. -/
noncomputable def pairSum {N : ℕ} (g : ℝ → ℝ) (x : Fin N → Space) : ℝ :=
  ∑ i, ∑ j ∈ Finset.Iio i, g ‖x i - x j‖

noncomputable def nuclei : List (ℝ × Space) :=
  [(9, !₂[0, 0, -5.768]), (5, !₂[0, 0, 0.104]), (17, !₂[0, 0, 3.023])]

noncomputable def quantity : ℝ :=
  (molecule 30 15 nuclei).groundValue (mean (pairSum fun r => 1 / r))

def Claim (bound : ℝ) : Prop :=
  bound ≤ quantity
```

## Numerical facts

These assertions were checked in ball arithmetic. The proof assumes them, as the proposition `Facts` about exact real numbers, with their definitions in the namespace `Numerics`. A body of `...` stands for an array in the certificate.

```python
bits = 90
# Side p=0 (weakened repulsion) gives the upper bound, side p=1 the lower bound.
def Zn(a:Nat)->Real:
    return 9 if a==0 else 5 if a==1 else 17
def Rn(a:Nat)->Real:
    return -5.768 if a==0 else 0.104 if a==1 else 3.023
@table(1)
def c0(i:Nat)->Real:
    return 2/sqrt(pi)
def Ph(s:Real,d:Real)->Real:
    return c0(0)/sqrt(s)*boys(0,d/s)
# ---- Slater determinant
def nb()->Nat: ...
def bw(a:Nat)->Real: ...
def bx(a:Nat,k:Nat)->Real: ...
def co(s:Nat,i:Nat,a:Nat)->Real: ...
@table(nb(),nb())
def R2(a:Nat,b:Nat)->Real:
    return sum((bx(a,k)-bx(b,k))**2 for k in range(3))
@table(nb(),nb())
def Sm(a:Nat,b:Nat)->Real:
    return exp(-R2(a,b)/(bw(a)+bw(b)))/sqrt(pi*(bw(a)+bw(b)))**3
@table(nb(),nb())
def pw(a:Nat,b:Nat)->Real:
    return bw(a)*bw(b)/(bw(a)+bw(b))
@table(nb(),nb(),3)
def px(a:Nat,b:Nat,k:Nat)->Real:
    return (bw(b)*bx(a,k)+bw(a)*bx(b,k))/(bw(a)+bw(b))
@table(2,15,15)
def Mo(s:Nat,i:Nat,j:Nat)->Real:
    return sum(co(s,i,a)*co(s,j,b)*Sm(a,b) for a in range(nb()) for b in range(nb()))
@table(2,15,15)
def GS(s:Nat,i:Nat,a:Nat)->Real:
    return (1 if a==i else 0)-sum(sum(GS(s,j,b)*Mo(s,i,b) for b in range(15))/sum(GS(s,j,c)*GS(s,j,b)*Mo(s,c,b) for c in range(15) for b in range(15))*GS(s,j,a) if j<i else 0 for j in range(i))
@table(2,15)
def nr(s:Nat,j:Nat)->Real:
    return sum(GS(s,j,c)*GS(s,j,b)*Mo(s,c,b) for c in range(15) for b in range(15))
@table(2,15,nb())
def Ob(s:Nat,i:Nat,a:Nat)->Real:
    return sum(GS(s,i,j)*co(s,j,a) for j in range(15))/sqrt(nr(s,i))
@table(2,nb(),nb())
def Pm(s:Nat,a:Nat,b:Nat)->Real:
    return sum(Ob(s,i,a)*Ob(s,i,b) for i in range(15))
@table(nb(),nb())
def Pt(a:Nat,b:Nat)->Real:
    return Pm(0,a,b)+Pm(1,a,b)
def Tm(a:Nat,b:Nat)->Real:
    return Sm(a,b)*(3/(bw(a)+bw(b))-2*R2(a,b)/(bw(a)+bw(b))**2)
def Vm(a:Nat,b:Nat)->Real:
    return sum(Zn(n)*(Sm(a,b)*Ph(pw(a,b),px(a,b,0)**2+px(a,b,1)**2+(px(a,b,2)-Rn(n))**2)) for n in range(3))
def eri(a:Nat,b:Nat,c:Nat,d:Nat)->Real:
    return Sm(a,b)*Sm(c,d)*Ph(pw(a,b)+pw(c,d),sum((px(a,b,k)-px(c,d,k))**2 for k in range(3)))
def e2(a:Nat,b:Nat,c:Nat,d:Nat)->Real:
    return eri(a,b,c,d)*(Pt(a,b)*Pt(c,d)-sum(Pm(s,a,c)*Pm(s,b,d)+Pm(s,a,d)*Pm(s,b,c) for s in range(2))/2)
def mlt(a:Nat,b:Nat)->Real:
    return 2 if b<a else 1
def e3(a:Nat,c:Nat)->Real:
    return sum(mlt(a,b)*sum(mlt(c,d)*e2(a,b,c,d) for d in range(c+1)) for b in range(a+1))
def E1()->Real:
    return sum(Pt(a,b)*(Tm(a,b)-Vm(a,b)) for a in range(nb()) for b in range(nb()))
def E2()->Real:
    return sum(mlt(a,b)*e3(a,b) for a in range(nb()) for b in range(a+1))/2
def Eup()->Real: ...
assert all(0<bw(a) for a in range(nb()))
assert all(0<nr(s,i) for s in range(2) for i in range(15))
assert show(E1()+E2())<=Eup()
# ---- Onsager bound with smeared electrons
def lam(p:Nat)->Real: ...
def tau(p:Nat)->Real: ...
def gam(p:Nat)->Real: ...
def mu(p:Nat)->Real: ...
def ka(l:Nat)->Real: ...
def nq()->Nat: ...
def qq(p:Nat,k:Nat)->Real: ...
def qw(p:Nat,k:Nat)->Real: ...
def qz(p:Nat,k:Nat)->Real: ...
def nx()->Nat: ...
def nz()->Nat: ...
def gr(p:Nat,i:Nat)->Real: ...
def gz(p:Nat,j:Nat)->Real: ...
def sm(p:Nat,j:Nat,i:Nat)->Real: ...
def kap(p:Nat,j:Nat,i:Nat)->Real: ...
def Rb(p:Nat)->Real: ...
sg=0.0000003
kN=sum(ka(l)/sqrt(real(l)+1)**3 for l in range(3))
@table(3)
def kc(l:Nat)->Real:
    return ka(l)/sqrt(real(l)+1)**3/kN
def slf(s:Real)->Real:
    return sum(kc(l)*kc(m)*Ph(s/(real(l)+1)+s/(real(m)+1),0) for l in range(3) for m in range(3))
def DD(p:Nat)->Real:
    return sum(qq(p,k)*qq(p,l)*Ph(qw(p,k)+qw(p,l),(qz(p,k)-qz(p,l))**2) for k in range(nq()) for l in range(nq()))
assert 0<kN and 0<ka(2) and ka(1)**2<=4*ka(0)*ka(2) and 0<nx()-1
assert all(0<lam(p) and 0<=tau(p) and 0<gam(p) and 0<Rb(p) and 0<=mu(p)-31*(1+tau(p))/Rb(p)-lam(p)*slf(1000000000000)/2 and gr(p,0)==0 and Rb(p)<=gr(p,nx()) and gz(p,0)<=-6-Rb(p) and Rb(p)+4<=gz(p,nz()) and all(0<=qq(p,k) and 0<qw(p,k) for k in range(nq())) and all(gr(p,i)<gr(p,i+1) for i in range(nx())) and all(gz(p,j)<gz(p,j+1) for j in range(nz())) for p in range(2))
@table(2,nx())
def tc(p:Nat,i:Nat)->Real:
    return (gr(p,i+1)**2+gr(p,i)**2)/2
@table(2,nx())
def ht(p:Nat,i:Nat)->Real:
    return (gr(p,i+1)**2-gr(p,i)**2)/2
@table(2,nz())
def zc(p:Nat,j:Nat)->Real:
    return (gz(p,j+1)+gz(p,j))/2
@table(2,nz())
def hz(p:Nat,j:Nat)->Real:
    return (gz(p,j+1)-gz(p,j))/2
def dc(p:Nat,j:Nat,i:Nat,g:Real,A:Real)->Real:
    return g*tc(p,i)+(zc(p,j)-A)**2
def dl(p:Nat,j:Nat,i:Nat,g:Real,A:Real)->Real:
    return g*(tc(p,i)-ht(p,i))+max(0,abs(zc(p,j)-A)-hz(p,j))**2
def dh(p:Nat,j:Nat,i:Nat,g:Real,A:Real)->Real:
    return g*(tc(p,i)+ht(p,i))+(abs(zc(p,j)-A)+hz(p,j))**2
def Pn(n:Nat,s:Real,d:Real)->Real:
    return c0(0)/sqrt(s)*boys(n,d/s)/s**n
def lin(k:Real,s:Real,l:Real,h:Real,c:Real,e:Nat)->Real:
    return k*(Pn(0,s,c) if e==0 else -Pn(1,s,c) if e==1 else Pn(2,s,h if 0<=k else l)/2)
def comp(T:Real,H:Real,g:Real,z:Real,a:Real,b:Real,q:Real,e:Nat)->Real:
    return a-abs(q)*(H**2*(2*(g*T+2*abs(z)*H)+H**2)) if e==0 else g*b if e==1 else 2*z*b if e==2 else q*g**2 if e==3 else 4*q*g*z if e==4 else b+4*q*z**2
@table(2,nz(),nx(),nq(),3)
def HT(p:Nat,j:Nat,i:Nat,k:Nat,e:Nat)->Real:
    return sum(lin(kc(l),qw(p,k)+sm(p,j,i)/(real(l)+1),dl(p,j,i,gam(p)**2,qz(p,k)),dh(p,j,i,gam(p)**2,qz(p,k)),dc(p,j,i,gam(p)**2,qz(p,k)),e) for l in range(3))
def q1(c:Real,y:Real)->Real:
    return (1+2*c/y)/(2*c**3*(y+c)**2)
def q3(c:Real,y:Real)->Real:
    return (3+6*c/y+4*c**2/y**2+2*c**3/y**3)/(2*c**5*(y+c)**2)
def NU(T:Real,H:Real,t:Real,z:Real,u:Real,c:Real,y:Real,e:Nat)->Real:
    return comp(T,H,1,z,-1/c-u*t/c**3,1/(2*c**3)+u*t*3/(2*c**5),-q1(c,y)-u*(t+T)*q3(c,y),e)+u*(-1/c**3 if e==1 else 3/(2*c**5)*(-T*H**2 if e==0 else 1 if e==3 else 2*z if e==4 else 0))
@table(2,nz(),nx(),6)
def Cf(p:Nat,j:Nat,i:Nat,e:Nat)->Real:
    return lam(p)*sum(qq(p,k)*comp(ht(p,i),hz(p,j),gam(p)**2,zc(p,j)-qz(p,k),HT(p,j,i,k,0),HT(p,j,i,k,1),HT(p,j,i,k,2),e) for k in range(nq()))+sum(Zn(a)*NU(ht(p,i),hz(p,j),tc(p,i),zc(p,j)-Rn(a),tau(p),sqrt(dc(p,j,i,1,Rn(a))+sg**2),sqrt(dl(p,j,i,1,Rn(a))+sg**2),e) for a in range(3))
@table(2,nz(),nx())
def vv(p:Nat,j:Nat,i:Nat)->Real:
    return Cf(p,j,i,0)+Cf(p,j,i,3)*ht(p,i)**2/3+Cf(p,j,i,5)*hz(p,j)**2/3+mu(p)-lam(p)*slf(sm(p,j,i))/2
def KK(p:Nat,j:Nat,i:Nat)->Real:
    return max(0,kap(p,j,i)-vv(p,j,i)+abs(Cf(p,j,i,1))*ht(p,i)+abs(Cf(p,j,i,2))*hz(p,j)+abs(Cf(p,j,i,3))*(2/3*ht(p,i)**2)+abs(Cf(p,j,i,4))*(ht(p,i)*hz(p,j))+abs(Cf(p,j,i,5))*(2/3*hz(p,j)**2))
def l2(p:Nat,j:Nat,i:Nat)->Real:
    return ((Cf(p,j,i,1)*ht(p,i))**2+(Cf(p,j,i,2)*hz(p,j))**2)/3+4/45*((Cf(p,j,i,3)*ht(p,i)**2)**2+(Cf(p,j,i,5)*hz(p,j)**2)**2)+(Cf(p,j,i,4)*ht(p,i)*hz(p,j))**2/9
def kz(p:Nat)->Real:
    return 1/2-124*sg*(1+3*tau(p))
def kx(p:Nat)->Real:
    return kz(p)+0.999*tau(p)
def tx(p:Nat,j:Nat,i:Nat)->Real:
    return kx(p)-KK(p,j,i)*((gr(p,i+1)-gr(p,i))/3.14)**2
def tz(p:Nat,j:Nat,i:Nat)->Real:
    return kz(p)-KK(p,j,i)*((gz(p,j+1)-gz(p,j))/3.14)**2
assert all(0<=kx(p) and 0<=kz(p) and all(0<sm(p,j,i) and 0<kap(p,j,i) and 0<tx(p,j,i) and 0<tz(p,j,i) for j in range(nz()) for i in range(nx())) for p in range(2))
def vol(p:Nat,j:Nat,i:Nat)->Real:
    return 2*hz(p,j)*ht(p,i)
def dv(p:Nat,j:Nat,i:Nat)->Real:
    return vol(p,j,i)*(vv(p,j,i)-l2(p,j,i)/kap(p,j,i))
def ce(p:Nat,j:Nat,i:Nat)->Real:
    return kx(p)*vol(p,j,i)/tc(p,i)
def ax(p:Nat,j:Nat,i:Nat)->Real:
    return 4*hz(p,j)*tx(p,j,i)/ht(p,i)
def az(p:Nat,j:Nat,i:Nat)->Real:
    return ht(p,i)*tz(p,j,i)/hz(p,j)
def ser(a:Real,b:Real)->Real:
    return a*b/(a+b)
def cx(p:Nat,j:Nat,i:Nat)->Real:
    return gr(p,i+1)**2*ser(ax(p,j,i),ax(p,j,i+1)) if i+1<nx() else 0
def cz(p:Nat,j:Nat,i:Nat)->Real:
    return ser(az(p,j,i),az(p,j+1,i)) if j+1<nz() else 0
NN=nz()*nx()
@table(2,NN)
def CX(p:Nat,c:Nat)->Real:
    return cx(p,c//nx(),c%nx())
@table(2,NN)
def CZ(p:Nat,c:Nat)->Real:
    return cz(p,c//nx(),c%nx())
# Channel h = 2 m + p, with m the angular momentum about the axis.
def np(h:Nat)->Nat: ...
def ng(h:Nat,a:Nat)->Nat: ...
def be(h:Nat,a:Nat)->Real: ...
def pin(h:Nat,c:Nat,a:Nat)->Real:
    return be(h,a) if c==ng(h,a) else 0
@table(6,NN)
def PI(h:Nat,c:Nat)->Real:
    return sum(pin(h,c,a) for a in range(np(h)))
def Ab(h:Nat,c:Nat,d:Nat)->Real:
    return dv(h%2,c//nx(),c%nx())+real(h//2)**2*ce(h%2,c//nx(),c%nx())+PI(h,c)+CX(h%2,c)+CZ(h%2,c)+(CX(h%2,c-1) if 1<=c else 0)+(CZ(h%2,c-nx()) if nx()<=c else 0) if d==0 else -CX(h%2,c) if d==1 else -CZ(h%2,c) if d==nx() else 0
# Banded LDL. Loops are cut into sevens, which avoids thread overhead.
@table(6,NN,2,nx()+1)
def LU(h:Nat,c:Nat,f:Nat,d:Nat)->Real:
    m=min(c,nx()-d)
    return Ab(h,c,d)-(0 if c==0 else sum(LU(h,c-(7*(7*a+b)+e+1),1,7*(7*a+b)+e+1)*LU(h,c-(7*(7*a+b)+e+1),0,7*(7*a+b)+e+1+d) for a in range(((m+6)//7+6)//7) for b in range(min(7,(m+6)//7-7*a)) for e in range(min(7,m-7*(7*a+b))))) if f==0 else LU(h,c,0,d)/LU(h,c,0,0)
def nk(h:Nat)->Nat: ...
def fz(h:Nat,a:Nat,j:Nat,r:Nat)->Real: ...
def fx(h:Nat,a:Nat,i:Nat,r:Nat)->Real: ...
def Cy(h:Nat,a:Nat,b:Nat)->Real: ...
@table(6,12,NN)
def phi(h:Nat,a:Nat,c:Nat)->Real:
    return sum(fz(h,a,c//nx(),r)*fx(h,a,c%nx(),r) for r in range(36)) if a<nk(h) else 0
@table(4,NN,np(0))
def RH(h:Nat,c:Nat,k:Nat)->Real:
    return vol(h%2,c//nx(),c%nx())*sum(phi(h,a,c)*Cy(h,a,k) for a in range(nk(h)))-pin(h,c,k)
@table(4,NN,np(0))
def WW(h:Nat,c:Nat,k:Nat)->Real:
    m=min(c,nx())
    return (RH(h,c,k)-(0 if c==0 else sum(LU(h,c-(7*(7*a+b)+e+1),1,7*(7*a+b)+e+1)*WW(h,c-(7*(7*a+b)+e+1),k) for a in range(((m+6)//7+6)//7) for b in range(min(7,(m+6)//7-7*a)) for e in range(min(7,m-7*(7*a+b)))))) if k<np(h) else 0
assert all(all(0<LU(h,c,0,0) for c in range(NN)) and all(ng(h,a)<NN for a in range(np(h))) and psd(np(h),lambda a,b:(be(h,a) if a==b else 0)-sum(Cy(h,k,a)*Cy(h,k,b) for k in range(nk(h)))-sum(WW(h,c,a)*WW(h,c,b)/LU(h,c,0,0) for c in range(NN))) for h in range(6))
def trc(h:Nat)->Real:
    return sum(vol(h%2,c//nx(),c%nx())*phi(h,a,c)**2 for a in range(nk(h)) for c in range(NN))
def Elo(p:Nat)->Real:
    return -30*mu(p)-lam(p)*DD(p)/2-2*(trc(p)+2*trc(2+p))
assert nk(5)==0 and nk(4)==0 and tau(1)==0 and gam(1)==1 and 1<lam(1) and lam(0)+0.00001<1 and tau(0)<=1 and gam(0)<=1 and lam(0)<=gam(0)*(lam(0)+tau(0))
assert 130.79106<=show((Elo(1)-Eup())/(lam(1)-1)) and show((Eup()-Elo(0))/(1-lam(0)-0.00001))<345.96895
```

The certificate's arrays, by value or by size: nb = 123; bw: 123; bx: 123 × 3; co: 2 × 15 × 123; Eup = -637.3710365699847; lam = [0.37, 1.64]; tau = [0.075, 0.0]; gam = [0.8314606741583034, 1.0]; mu = [8.415644690375396, 0.025]; qq: 2 × 24; qw: 2 × 24; qz: 2 × 24; gr: 2 × 151; gz: 2 × 531; sm: 2 × 530 × 150; kap: 2 × 530 × 150; Rb = [4.3, 1244.0]; nk = [10, 8, 2, 1, 0, 0]; np = [37, 36, 9, 3, 0, 0]; fz: 6 × 12 × 530 × 36; fx: 6 × 12 × 150 × 36; ng: 6 × 200; be: 6 × 200; Cy: 6 × 12 × 200; ka = [2.7358291072112952, -8.527272014866938, 6.645966379913293]; nq = 24; nx = 150; nz = 530.

The calls to `show` printed:

```text
[-637.3712365695715438782429 +/- 1.09e-14]
[130.7910706406098937744565 +/- 1.45e-20]
[345.9689416548238768065521 +/- 1.73e-20]
```

## Proof

Comments that start with `-->` or `/->` are Lean's own output: what is new in the first goal and its hypotheses before the next tactic, apart from very long entries. In them, … is a subterm that hasn't changed since that goal or hypothesis was last shown.

```lean
open MeasureTheory Numerics Real Finset Filter Topology
set_option maxHeartbeats 1000000
noncomputable section
section
def HI {X} [MeasureSpace X] (f : X → ℝ) (v : ℝ) : Prop := Integrable f ∧ ∫ x, f x = v
section
variable {X Y : Type} [MeasureSpace X] [MeasureSpace Y] {f g : X → ℝ} {a b : ℝ}
lemma hi (h : Integrable f) : HI f (∫ x, f x) := ⟨h, rfl⟩
lemma HI.add (h : HI f a) (k : HI g b) : HI (fun x => f x+g x) (a+b) := ⟨h.1.add k.1, by rw [integral_add h.1 k.1,h.2,k.2]⟩
lemma HI.sub (h : HI f a) (k : HI g b) : HI (fun x => f x-g x) (a-b) := ⟨h.1.sub k.1, by rw [integral_sub h.1 k.1,h.2,k.2]⟩
lemma HI.mul (h : HI f a) (c : ℝ) : HI (fun x => c*f x) (c*a) := ⟨h.1.const_mul c, by rw [integral_const_mul,h.2]⟩
lemma HI.sum {ι} {f : ι → X → ℝ} {a : ι → ℝ} (s : Finset ι) (h : ∀ i ∈ s, HI (f i) (a i)) : HI (fun x => ∑ i ∈ s, f i x) (∑ i ∈ s, a i) := …  -- left out, as it's much like another proof
lemma HI.all {ι} [Fintype ι] {f : ι → X → ℝ} {a : ι → ℝ} (h : ∀ i, HI (f i) (a i)) : HI (fun x => ∑ i, f i x) (∑ i, a i) := HI.sum _ fun i _ => h i
lemma HI.c (h : HI f a) (e : ∀ x, g x = f x) (k : b = a) : HI g b := by rwa [funext e,k]
lemma HI.ale (h : HI f a) (k : HI g b) (e : ∀ᵐ x, f x ≤ g x) : a ≤ b := by rw [← h.2,← k.2]; exact integral_mono_ae h.1 k.1 e
lemma HI.le (h : HI f a) (k : HI g b) (e : ∀ x, f x ≤ g x) : a ≤ b := h.ale k (.of_forall e)
lemma HI.pos (h : HI f a) (e : ∀ x, 0 ≤ f x) : 0 ≤ a := h.2 ▸ integral_nonneg e
lemma HI.mp (h : HI f a) {e : Y → X} (k : MeasurePreserving e) : HI (fun y => f (e y)) a :=
  ⟨k.integrable_comp_of_integrable h.1, by rw [← integral_map k.aemeasurable (by rw [k.map_eq]; exact h.1.1),k.map_eq,h.2]⟩
lemma HI.prod [SFinite (volume : Measure X)] [SFinite (volume : Measure Y)] {g : Y → ℝ} (h : HI f a) (k : HI g b) : HI (fun p : X × Y => f p.1*g p.2) (a*b) :=
  ⟨h.1.mul_prod k.1, by rw [← h.2,← k.2]; exact integral_prod_mul f g⟩
end
lemma HI.pi {n} {f : Fin n → Space → ℝ} {a : Fin n → ℝ} (h : ∀ i, HI (f i) (a i)) : HI (fun x : Fin n → Space => ∏ i, f i (x i)) (∏ i, a i) := …  -- left out, as it's much like another proof
lemma tonelli {X Y} [MeasurableSpace X] [MeasurableSpace Y] {μ : Measure X} {ν : Measure Y} [SFinite μ] [SFinite ν] {f : X × Y → ℝ} {g : X → ℝ} (m : Measurable f) (p : ∀ x, 0 ≤ f x)
    (h : ∀ᵐ x ∂μ, Integrable (fun y => f (x,y)) ν ∧ ∫ y, f (x,y) ∂ν = g x) (k : Integrable g μ) : Integrable f (μ.prod ν) ∧ ∫ x, f x ∂μ.prod ν = ∫ x, g x ∂μ := by
  have : Integrable f (μ.prod ν) := (integrable_prod_iff m.aestronglyMeasurable).2 ⟨h.mono fun _ h => h.1, k.congr (h.mono fun x h => by simp [abs_of_nonneg (p _),h.2])⟩
  exact ⟨this, by rw [integral_prod _ this]; exact integral_congr_ae (h.mono fun _ h => h.2)⟩
lemma nsq (x : Space) : ‖x‖^2 = x 0^2+x 1^2+x 2^2 := by simp [EuclideanSpace.norm_sq_eq,Fin.sum_univ_three]
def G (s d : ℝ) := exp (-d/s)/√(π*s)^3
def ga (s : ℝ) (A x : Space) := G s (‖x-A‖^2)
lemma G0 (s d) : 0 ≤ G s d := by unfold G; positivity
variable {s t d : ℝ}
lemma ga1 (h : 0< s) (A) : HI (ga s A) 1 := …  -- left out, as it's proved elsewhere
def ctr (s t : ℝ) (A B : Space) : Space := (s+t)⁻¹ • (t • A+s • B)
lemma gamul (h : 0< s) (k : 0< t) (A B x) : ga s A x*ga t B x = G (s+t) (‖A-B‖^2)*ga (s*t/(s+t)) (ctr s t A B) x := by
  simp only [ga,G,div_mul_div_comm,← exp_add,← mul_pow]
  rw [← sqrt_mul (by positivity),← sqrt_mul (by positivity)]
  congr 2
  · simp [nsq,ctr]; field_simp; ring
  · congr 1; field_simp
lemma ga2 (h : 0< s) (k : 0< t) (A B) : HI (fun x => ga s A x*ga t B x) (G (s+t) (‖A-B‖^2)) :=
  ((ga1 (by positivity) _).mul _).c (gamul h k A B) (by simp)
def EF (d u : ℝ) := 2/√π*∫ x in 0..u, exp (-d*x^2)
lemma EFd (d u) : HasDerivAt (EF d) (2/√π*exp (-d*u^2)) u :=
  (Continuous.integral_hasStrictDerivAt (f:=fun x => exp (-d*x^2)) (by fun_prop) 0 u).hasDerivAt.const_mul _
lemma PhE (h : 0< s) : Ph s d = EF d (√s)⁻¹ := by
  have := intervalIntegral.mul_integral_comp_mul_left (f:=fun x => exp (-d*x^2)) (a:=0) (b:=1) (c:=(√s)⁻¹)
  --> this : (√s)⁻¹ * ∫ (x : ℝ) in 0..1, rexp (-d * ((√s)⁻¹ * x) ^ 2) = ∫ (x : ℝ) in (√s)⁻¹ * 0..(√s)⁻¹ * 1, rexp (-d * x ^ 2)
  simp only [mul_zero,mul_one] at this
  --> this : (√s)⁻¹ * ∫ (x : ℝ) in 0..1, rexp (-d * ((√s)⁻¹ * x) ^ 2) = ∫ (x : ℝ) in 0..(√s)⁻¹, rexp (-d * x ^ 2)
  rw [EF,← this,Ph,boys,c0]; simp only [mul_pow,inv_pow,sq_sqrt h.le,show ∀ x, -d*(s⁻¹*x)= -(d/s)*x from fun x => by ring,mul_zero,pow_zero,one_mul]; /-> ⊢ 2 / √π / √s * ∫ (t : ℝ) in 0..1, rexp (-(d / s) * t ^ 2) = 2 / √π * ((√s)⁻¹ * ∫ (x : ℝ) in 0..1, rexp (-(d / s) * x ^ 2)) -/ ring
def U (s d : ℝ) := if s=0 then 1/√d else Ph s d
lemma UP (h : 0< s) : U s d = Ph s d := if_neg h.ne'
lemma Ud (h : 0< s) : HasDerivAt (U · d) (-(π*G s d)) s := by
  refine (((EFd d _).comp s ((hasDerivAt_sqrt h.ne').inv (by positivity))).congr_of_eventuallyEq ?_).congr_deriv ?_
  --> ⊢ (fun x => U x d) =ᶠ[𝓝 s] EF d ∘ (fun x => √x)⁻¹
  · filter_upwards [lt_mem_nhds h] with x h; rw [UP h,PhE h]; /-> x : ℝ;  h : 0 < x  ⊢ EF d (√x)⁻¹ = (EF d ∘ (fun x => √x)⁻¹) x -/ rfl
  --> ⊢ 2 / √π * rexp (-d * (fun x => √x)⁻¹ s ^ 2) * (-(1 / (2 * √s)) / √s ^ 2) = -(π * G s d)
  · have : -d*(√s)⁻¹^2 = -d/s := by rw [inv_pow,sq_sqrt h.le]; /-> ⊢ -d * s⁻¹ = -d / s -/ rfl
    simp only [Pi.inv_apply,this,G,sqrt_mul pi_pos.le]; field_simp; /-> ⊢ -√π ^ 2 = -π -/ rw [sq_sqrt pi_pos.le]
lemma Uc (h : 0≤ s) (k : 0< s ∨ 0< d) : ContinuousWithinAt (U · d) (Set.Ici 0) s := by
  rcases h.eq_or_lt with rfl|h
  swap; /-> h : 0 < s -/ exact (Ud h).continuousAt.continuousWithinAt
  --> h : 0 ≤ 0;  k : 0 < 0 ∨ 0 < d  ⊢ ContinuousWithinAt (fun x => U x d) (Set.Ici 0) 0
  have k : 0< d := by simpa using k
  rw [← continuousWithinAt_Ioi_iff_Ici]
  --> ⊢ ContinuousWithinAt (fun x => U x d) (Set.Ioi 0) 0
  have := (intervalIntegral_tendsto_integral_Ioi 0 (integrable_exp_neg_mul_sq k).integrableOn (tendsto_sqrt_atTop.comp tendsto_inv_nhdsGT_zero)).const_mul (2/√π)
  --> this : Tendsto (fun x => 2 / √π * ∫ (x : ℝ) in 0..((fun x => √x) ∘ fun x => x⁻¹) x, rexp (-d * x ^ 2)) (𝓝[>] 0) (𝓝 (2 / √π * ∫ (x : ℝ) in Set.Ioi 0, rexp (-d * x ^ 2) ∂volume))
  rw [integral_gaussian_Ioi,show 2/√π*(√(π/d)/2)=U 0 d by simp only [U,if_true,sqrt_div pi_pos.le]; field_simp] at this
  --> this : Tendsto … (𝓝[>] 0) (𝓝 (U 0 d))
  refine this.congr' ?_
  --> ⊢ (fun x => 2 / √π * ∫ (x : ℝ) in 0..((fun x => √x) ∘ fun x => x⁻¹) x, rexp (-d * x ^ 2)) =ᶠ[𝓝[>] 0] fun x => U x d
  filter_upwards [self_mem_nhdsWithin] with x h
  --> x : ℝ;  h : x ∈ Set.Ioi 0
  --> ⊢ 2 / √π * ∫ (x : ℝ) in 0..((fun x => √x) ∘ fun x => x⁻¹) x, rexp (-d * x ^ 2) = U x d
  rw [UP h,PhE h]; /-> ⊢ 2 / √π * ∫ (x : ℝ) in 0..((fun x => √x) ∘ fun x => x⁻¹) x, rexp (-d * x ^ 2) = EF d (√x)⁻¹ -/ simp [EF]
lemma Ui (h : 0≤ s) (k : 0< s ∨ 0< d) : IntegrableOn (fun t => π*G (s+t) d) (Set.Ioi 0) ∧ ∫ t in Set.Ioi 0, π*G (s+t) d = U s d := by
  have a : ContinuousWithinAt (fun t => -U (s+t) d) (Set.Ici 0) 0 :=
    ((Uc h k).comp_of_eq (f:=fun t => s+t) (by fun_prop) (fun t k => add_nonneg h k) (by simp)).neg
  have b : ∀ t ∈ Set.Ioi 0, HasDerivAt (fun t => -U (s+t) d) (π*G (s+t) d) t := fun t k =>
    ((Ud (add_pos_of_nonneg_of_pos h k)).comp_const_add s t).neg.congr_deriv (by simp)
  have c : Tendsto (U · d) atTop (𝓝 (EF d 0)) := ((EFd d 0).continuousAt.tendsto.comp (tendsto_inv_atTop_zero.comp tendsto_sqrt_atTop)).congr' (by
    --> ⊢ (EF d ∘ (fun r => r⁻¹) ∘ fun x => √x) =ᶠ[atTop] fun x => U x d
    filter_upwards [eventually_gt_atTop 0] with x h; rw [UP h,PhE h]; /-> x : ℝ;  h : 0 < x  ⊢ (EF d ∘ (fun r => r⁻¹) ∘ fun x => √x) x = EF d (√x)⁻¹ -/ rfl)
  have c := (c.comp (tendsto_atTop_add_const_left _ s tendsto_id)).neg
  --> c : Tendsto (fun x => -((fun x => U x d) ∘ fun x => s + id x) x) atTop (𝓝 (-EF d 0))
  have p : ∀ t ∈ Set.Ioi 0, 0 ≤ π*G (s+t) d := fun _ _ => mul_nonneg pi_pos.le (G0 _ _)
  exact ⟨integrableOn_Ioi_deriv_of_nonneg a b p c, by rw [integral_Ioi_of_hasDerivAt_of_nonneg a b p c]; /-> ⊢ -EF d 0 - -U (s + 0) d = U s d -/ simp [EF]⟩
lemma conv (h : 0< s) (k : 0≤ t) (A B) : HI (fun x => ga s A x*U t (‖x-B‖^2)) (Ph (s+t) (‖A-B‖^2)) := by
  have p : 0< s+t := by linarith
  have u := Ui (d:=‖A-B‖^2) p.le (.inl p)
  --> u : IntegrableOn (fun t_1 => π * G (s + t + t_1) (‖A - B‖ ^ 2)) (Set.Ioi 0) volume ∧ ∫ (t_1 : ℝ) in Set.Ioi 0, π * G (s + t + t_1) (‖A - B‖ ^ 2) = U (s + t) (‖A - B‖ ^ 2)
  obtain ⟨a,b⟩ := tonelli (ν:=volume) (f:=fun p : ℝ × Space => π*(ga s A p.2*ga (t+p.1) B p.2)) (by unfold ga G; fun_prop) (fun _ => by unfold ga G; positivity) (by
    --> ⊢ ∀ᵐ (x : ℝ) ∂volume.restrict (Set.Ioi 0), Integrable (fun y => π * (ga s A (x, y).2 * ga (t + (x, y).1) B (x, y).2)) volume ∧ ∫ (y : Space), π * (ga s A (x, y).2 * ga (t + (x, y).1) B (x, y).2) = π * G (s + t + x) (‖A - B‖ ^ 2)
    filter_upwards [ae_restrict_mem measurableSet_Ioi] with r hr
    --> r : ℝ;  hr : r ∈ Set.Ioi 0
    --> ⊢ Integrable (fun y => π * (ga s A y * ga (t + r) B y)) volume ∧ ∫ (y : Space), π * (ga s A y * ga (t + r) B y) = π * G (s + t + r) (‖A - B‖ ^ 2)
    rw [add_assoc]; exact (ga2 h (add_pos_of_nonneg_of_pos k hr) A B).mul π) u.1
  --> a : Integrable (fun p => π * (ga s A p.2 * ga (t + p.1) B p.2)) ((volume.restrict (Set.Ioi 0)).prod volume)
  --> b : ∫ (x : ℝ × Space), π * (ga s A x.2 * ga (t + x.1) B x.2) ∂(volume.restrict (Set.Ioi 0)).prod volume = ∫ (x : ℝ) in Set.Ioi 0, π * G (s + t + x) (‖A - B‖ ^ 2)
  have e : ∀ᵐ x, ∫ r in Set.Ioi 0, π*(ga s A x*ga (t+r) B x) = ga s A x*U t (‖x-B‖^2) := by
    filter_upwards [volume.ae_ne B] with x hx
    --> x : Space;  hx : x ≠ B
    rw [← (Ui k (.inr (pow_pos (norm_sub_pos_iff.2 hx) 2))).2,← integral_const_mul]; /-> ⊢ … = ∫ (a : ℝ) in Set.Ioi 0, ga s A x * (π * G (t + a) (‖x - B‖ ^ 2)) -/ simp only [ga,mul_left_comm]
  exact ⟨a.integral_prod_right.congr e, by rw [← integral_congr_ae e,← UP p,← u.2,← b,integral_prod_symm _ a]⟩
lemma conv0 (h : 0< s) (A B) : HI (fun x => ga s A x*(1/‖x-B‖)) (Ph s (‖A-B‖^2)) := by simpa [U] using conv h le_rfl A B
lemma conv1 (h : 0< s) (k : 0< t) (A B) : HI (fun x => ga s A x*Ph t (‖x-B‖^2)) (Ph (s+t) (‖A-B‖^2)) := by simpa [UP k] using conv h k.le A B
lemma conv2 (h : 0< s) (k : 0< t) (A B) : HI (fun p : Space × Space => ga s A p.1*(ga t B p.2*(1/‖p.1-p.2‖))) (Ph (s+t) (‖A-B‖^2)) := by
  rw [← (conv1 h k A B).2]
  --> ⊢ HI … (∫ (x : Space), (fun x => ga s A x * Ph t (‖x - B‖ ^ 2)) x)
  refine tonelli (by unfold ga G; fun_prop) (fun _ => by unfold ga G; positivity) (.of_forall fun x => ?_) (conv1 h k A B).1
  --> x : Space
  --> ⊢ Integrable (fun y => ga s A (x, y).1 * (ga t B (x, y).2 * (1 / ‖(x, y).1 - (x, y).2‖))) volume ∧ ∫ (y : Space), ga s A (x, y).1 * (ga t B (x, y).2 * (1 / ‖(x, y).1 - (x, y).2‖)) = ga s A x * Ph t (‖x - B‖ ^ 2)
  simp only [norm_sub_rev x]; /-> ⊢ Integrable (fun y => ga s A x * (ga t B y * (1 / ‖y - x‖))) volume ∧ ∫ (y : Space), ga s A x * (ga t B y * (1 / ‖y - x‖)) = ga s A x * Ph t (‖B - x‖ ^ 2) -/ exact (conv0 k B x).mul _
lemma Ppsd {ι} [Fintype ι] (c s : ι → ℝ) (A : ι → Space) (h : ∀ i, 0< s i) : 0 ≤ ∑ i, ∑ j, c i*c j*Ph (s i+s j) (‖A i-A j‖^2) := by
  have u (i j) : HI ((Set.Ioi 0).indicator fun t => π*G (s i+s j+t) (‖A i-A j‖^2)) (Ph (s i+s j) (‖A i-A j‖^2)) := by
    have p := add_pos (h i) (h j)
    --> p : 0 < s i + s j
    rw [HI,integrable_indicator_iff measurableSet_Ioi,integral_indicator measurableSet_Ioi,← UP p]; /-> ⊢ IntegrableOn (fun t => …) (Set.Ioi 0) volume ∧ ∫ (x : ℝ) in Set.Ioi 0, π * G (s i + s j + x) (‖A i - A j‖ ^ 2) = U (s i + s j) (‖A i - A j‖ ^ 2) -/ exact Ui p.le (.inl p)
  refine (HI.all fun i => HI.all fun j => (u i j).mul _).pos fun t => ?_
  --> t : ℝ
  --> ⊢ 0 ≤ ∑ i, ∑ i_1, c i * c i_1 * (Set.Ioi 0).indicator (fun t => π * G (s i + s i_1 + t) (‖A i - A i_1‖ ^ 2)) t
  by_cases k : 0< t <;> simp [k]
  --> k : 0 < t  ⊢ 0 ≤ ∑ x, ∑ x_1, c x * c x_1 * (π * G (s x + s x_1 + t) (‖A x - A x_1‖ ^ 2))
  have p (i) : 0< s i+t/2 := by linarith [h i]
  refine ((HI.all fun i => HI.all fun j => (ga2 (p i) (p j) (A i) (A j)).mul (c i*c j*π)).c (g:=fun x => π*(∑ i, c i*ga (s i+t/2) (A i) x)^2) (fun x => ?_) ?_).pos fun x => by positivity
  --> x : Space
  --> ⊢ π * (∑ i, c i * ga (s i + t / 2) (A i) x) ^ 2 = ∑ i, ∑ i_1, c i * c i_1 * π * (ga (s i + t / 2) (A i) x * ga (s i_1 + t / 2) (A i_1) x)
  · rw [sq,sum_mul_sum]; simp only [mul_sum]; congr! 2; /-> x✝¹ : ι;  a✝¹ : x✝¹ ∈ univ;  x✝ : ι;  a✝ : x✝ ∈ univ  ⊢ π * (c x✝¹ * ga (s x✝¹ + t / 2) (A x✝¹) x * (c x✝ * ga (s x✝ + t / 2) (A x✝) x)) = c x✝¹ * c x✝ * π * (ga (s x✝¹ + t / 2) (A x✝¹) x * ga (s x✝ + t / 2) (A x✝) x) -/ ring
  --> ⊢ … = ∑ i, ∑ i_1, c i * c i_1 * π * G (s i + t / 2 + (s i_1 + t / 2)) (‖A i - A i_1‖ ^ 2)
  · congr! 2; /-> x✝¹ : ι;  a✝¹ : x✝¹ ∈ univ;  x✝ : ι;  a✝ : x✝ ∈ univ  ⊢ c x✝¹ * c x✝ * (π * G (s x✝¹ + s x✝ + t) (‖A x✝¹ - A x✝‖ ^ 2)) = c x✝¹ * c x✝ * π * G (s x✝¹ + t / 2 + (s x✝ + t / 2)) (‖A x✝¹ - A x✝‖ ^ 2) -/ ring_nf
def KOK := 0< kN ∧ 0< ka 2 ∧ ka 1^2≤4*ka 0*ka 2
lemma kc1 (K : KOK) : ∑ l ∈ range 3, kc l = 1 := by simp only [kc]; rw [← sum_div]; /-> ⊢ (∑ i ∈ range 3, ka i / √(↑i + 1) ^ 3) / kN = 1 -/ exact div_self K.1.ne'
lemma kcG (h : 0< s) (l : ℕ) : kc l*G (s/(l+1)) d = ka l*exp (-d/s)^l*(G s d/kN) := by
  have : -d/(s/(l+1)) = l*(-d/s)+ -d/s := by field_simp; /-> ⊢ -(d * (↑l + 1)) = d * (-↑l + -1) -/ ring
  rw [kc,G,G,this,exp_add,exp_nat_mul,← mul_div_assoc π,sqrt_div (by positivity)]; /-> ⊢ ka l / √(↑l + 1) ^ 3 / kN * (rexp (-d / s) ^ l * rexp (-d / s) / (√(π * s) / √(↑l + 1)) ^ 3) = ka l * rexp (-d / s) ^ l * (rexp (-d / s) / √(π * s) ^ 3 / kN) -/ field_simp
lemma kpos (K : KOK) (h : 0< s) : 0 ≤ ∑ l ∈ range 3, kc l*G (s/(l+1)) d ∧ 0 ≤ ∑ l ∈ range 3, kc l*G (s/(l+1)) d/(l+1) := by
  simp only [kcG h,mul_div_right_comm _ (G s d/kN),← sum_mul]
  --> ⊢ 0 ≤ (∑ i ∈ range 3, ka i * rexp (-d / s) ^ i) * (G s d / kN) ∧ 0 ≤ (∑ i ∈ range 3, ka i * rexp (-d / s) ^ i / (↑i + 1)) * (G s d / kN)
  obtain ⟨a,b,c⟩ := K
  --> a : 0 < kN;  b : 0 < ka 2;  c : ka 1 ^ 2 ≤ 4 * ka 0 * ka 2
  generalize exp (-d/s)=y
  --> y : ℝ
  --> ⊢ 0 ≤ (∑ i ∈ range 3, ka i * y ^ i) * (G s d / kN) ∧ 0 ≤ (∑ i ∈ range 3, ka i * y ^ i / (↑i + 1)) * (G s d / kN)
  constructor <;> refine mul_nonneg (nonneg_of_mul_nonneg_right ?_ b) (div_nonneg (G0 _ _) a.le) <;> norm_num [sum_range_succ]
  --> ⊢ 0 ≤ ka 2 * (ka 0 + ka 1 * y + ka 2 * y ^ 2)
  · nlinarith [sq_nonneg (2*ka 2*y+ka 1)]
  --> ⊢ 0 ≤ ka 2 * (ka 0 + ka 1 * y / 2 + ka 2 * y ^ 2 / 3)
  · nlinarith [sq_nonneg (4*ka 2*y+3*ka 1),sq_nonneg (ka 1)]
lemma kle (K : KOK) (h : 0< s) (k : 0< d) : ∑ l ∈ range 3, kc l*Ph (s/(l+1)) d ≤ 1/√d := by
  have : AntitoneOn (fun s => ∑ l ∈ range 3, kc l*U (s/(l+1)) d) (Set.Ici 0) := by
    refine antitoneOn_of_hasDerivWithinAt_nonpos (f':=fun s => -π*∑ l ∈ range 3, kc l*G (s/(l+1)) d/(l+1)) (convex_Ici 0) ?_ ?_ ?_
    --> ⊢ ContinuousOn (fun s => ∑ l ∈ range 3, kc l * U (s / (↑l + 1)) d) (Set.Ici 0)
    · refine continuousOn_finset_sum _ fun l _ => continuousOn_const.mul ?_
      --> l : ℕ;  x✝ : l ∈ range 3  ⊢ ContinuousOn (fun s => U (s / (↑l + 1)) d) (Set.Ici 0)
      exact ContinuousOn.comp (g:=(U · d)) (t:=Set.Ici 0) (fun s h => Uc h (.inr k)) (by fun_prop) fun s h => Set.mem_Ici.2 (div_nonneg h (by positivity))
    --> ⊢ ∀ x ∈ interior (Set.Ici 0), HasDerivWithinAt … (-π * ∑ l ∈ range 3, kc l * G (x / (↑l + 1)) d / (↑l + 1)) (interior (Set.Ici 0)) x
    · intro s h; have h : 0< s := by simpa using h
      --> ⊢ HasDerivWithinAt … (-π * ∑ l ∈ range 3, kc l * G (s / (↑l + 1)) d / (↑l + 1)) (interior (Set.Ici 0)) s
      rw [mul_sum]
      --> ⊢ HasDerivWithinAt … (∑ i ∈ range 3, -π * (kc i * G (s / (↑i + 1)) d / (↑i + 1))) (interior (Set.Ici 0)) s
      refine (HasDerivAt.hasDerivWithinAt (HasDerivAt.fun_sum fun l _ => ?_))
      --> l : ℕ;  x✝ : l ∈ range 3
      --> ⊢ HasDerivAt (fun s => kc l * U (s / (↑l + 1)) d) (-π * (kc l * G (s / (↑l + 1)) d / (↑l + 1))) s
      refine (((Ud (d:=d) (s:=s/(l+1)) (by positivity)).comp s ((hasDerivAt_id' s).div_const ((l:ℝ)+1))).const_mul (kc l)).congr_deriv ?_; /-> ⊢ kc l * (-(π * G (s / (↑l + 1)) d) * (1 / (↑l + 1))) = -π * (kc l * G (s / (↑l + 1)) d / (↑l + 1)) -/ ring
    --> ⊢ ∀ x ∈ interior (Set.Ici 0), -π * ∑ l ∈ range 3, kc l * G (x / (↑l + 1)) d / (↑l + 1) ≤ 0
    · intro s h; /-> h✝ : 0 < s✝;  h : s ∈ interior (Set.Ici 0)  ⊢ -π * ∑ l ∈ range 3, kc l * G (s / (↑l + 1)) d / (↑l + 1) ≤ 0 -/ nlinarith [(kpos (d:=d) (s:=s) K (by simpa using h)).2,pi_pos]
  have := this (Set.mem_Ici.2 le_rfl) h.le h.le
  --> this : (fun s => ∑ l ∈ range 3, kc l * U (s / (↑l + 1)) d) s ≤ (fun s => ∑ l ∈ range 3, kc l * U (s / (↑l + 1)) d) 0
  simp only [zero_div,← sum_mul,kc1 K,fun l : ℕ => UP (d:=d) (s:=s/(l+1)) (by positivity)] at this
  --> this : ∑ x ∈ range 3, kc x * Ph (s / (↑x + 1)) d ≤ 1 * U 0 d
  simpa [U] using this
lemma kle2 (K : KOK) (h : 0< s) (k : 0< t) (A B : Space) (n : A≠B) : ∑ l ∈ range 3, ∑ m ∈ range 3, kc l*kc m*Ph (s/(l+1)+t/(m+1)) (‖A-B‖^2) ≤ 1/‖A-B‖ := by
  have q {s} (h : 0< s) (x : Space) (n : x≠B) := kle K h (pow_pos (norm_sub_pos_iff.2 n) 2)
  --> q : ∀ {s : ℝ}, 0 < s → ∀ (x : Space), x ≠ B → ∑ l ∈ range 3, kc l * Ph (s / (↑l + 1)) (‖x - B‖ ^ 2) ≤ 1 / √(‖x - B‖ ^ 2)
  simp only [sqrt_sq (norm_nonneg _)] at q
  --> q : ∀ {s : ℝ}, 0 < s → ∀ (x : Space), x ≠ B → ∑ l ∈ range 3, kc l * Ph (s / (↑l + 1)) (‖x - B‖ ^ 2) ≤ 1 / ‖x - B‖
  refine le_trans ?_ (q h A n)
  --> ⊢ … ≤ ∑ l ∈ range 3, kc l * Ph (s / (↑l + 1)) (‖A - B‖ ^ 2)
  refine (HI.sum _ fun l _ => HI.sum _ fun m _ => (conv1 (by positivity) (by positivity) A B).mul _).ale (HI.sum _ fun l _ => (conv0 (by positivity) A B).mul _) ?_
  --> ⊢ ∀ᵐ (x : Space), ∑ i ∈ range 3, ∑ i_1 ∈ range 3, kc i * kc i_1 * (ga (s / (↑i + 1)) A x * Ph (t / (↑i_1 + 1)) (‖x - B‖ ^ 2)) ≤ ∑ i ∈ range 3, kc i * (ga (s / (↑i + 1)) A x * (1 / ‖x - B‖))
  filter_upwards [volume.ae_ne B] with x hx
  --> x : Space;  hx : x ≠ B
  have := mul_le_mul_of_nonneg_left (q k x hx) (kpos (d:=‖x-A‖^2) K h).1
  --> this : (∑ l ∈ range 3, kc l * G (s / (↑l + 1)) (‖x - A‖ ^ 2)) * ∑ l ∈ range 3, kc l * Ph (t / (↑l + 1)) (‖x - B‖ ^ 2) ≤ (∑ l ∈ range 3, kc l * G (s / (↑l + 1)) (‖x - A‖ ^ 2)) * (1 / ‖x - B‖)
  simp only [sum_range_succ,sum_range_zero,ga] at this ⊢; /-> this : (0 + kc 0 * G (s / (↑0 + 1)) (‖x - A‖ ^ 2) + kc 1 * G (s / (↑1 + 1)) (‖x - A‖ ^ 2) + kc 2 * G (s / (↑2 + 1)) (‖x - A‖ ^ 2)) * (0 + kc 0 * Ph (t / (↑0 + 1)) (‖x - B‖ ^ 2) + kc 1 * Ph (t / (↑1 + 1)) (‖x - B‖ ^ 2) + kc 2 * Ph (t / (↑2 + 1)) (‖x - B‖ ^ 2)) ≤ (0 + kc 0 * G (s / (↑0 + 1)) (‖x - A‖ ^ 2) + kc 1 * G (s / (↑1 + 1)) (‖x - A‖ ^ 2) + kc 2 * G (s / (↑2 + 1)) (‖x - A‖ ^ 2)) * (1 / ‖x - B‖)  ⊢ (long) -/ linarith
lemma kpos2 (K : KOK) (h : 0< s) (k : 0< t) (A B : Space) : 0 ≤ ∑ l ∈ range 3, kc l*Ph (t+s/(l+1)) (‖A-B‖^2) := by
  simp only [add_comm t]
  --> ⊢ 0 ≤ ∑ x ∈ range 3, kc x * Ph (s / (↑x + 1) + t) (‖A - B‖ ^ 2)
  refine (HI.sum _ fun l _ => (conv1 (by positivity) k A B).mul _).pos fun x => ?_
  --> x : Space  ⊢ 0 ≤ ∑ i ∈ range 3, kc i * (ga (s / (↑i + 1)) A x * Ph t (‖x - B‖ ^ 2))
  simp only [← mul_assoc,← sum_mul]
  --> ⊢ 0 ≤ (∑ i ∈ range 3, kc i * ga (s / (↑i + 1)) A x) * Ph t (‖x - B‖ ^ 2)
  refine mul_nonneg (kpos K h).1 ?_
  --> ⊢ 0 ≤ Ph t (‖x - B‖ ^ 2)
  rw [PhE k]; /-> ⊢ 0 ≤ EF (‖x - B‖ ^ 2) (√t)⁻¹ -/ exact mul_nonneg (by positivity) (intervalIntegral.integral_nonneg (by positivity) fun _ _ => by positivity)
lemma tri {n} (f : Fin n → Fin n → ℝ) (h : ∀ i j, f i j=f j i) : ∑ i, ∑ j, f i j = 2*∑ i, ∑ j ∈ Iio i, f i j+∑ i, f i i := …  -- left out, as it's much like another proof
def axp (z : ℝ) : Space := !₂[0,0,z]
def Hv (p : ℕ) (s : ℝ) (x : Space) := ∑ k ∈ range nq, qq p k*∑ l ∈ range 3, kc l*Ph (qw p k+s/(l+1)) (‖x-axp (qz p k)‖^2)
lemma onsager (K : KOK) (p) (hq : ∀ k< nq, 0< qw p k) {n} (x : Fin n → Space) (s : Fin n → ℝ) (h : ∀ i, 0< s i) (hx : ∀ i j, j< i → x i≠x j) :
    ∑ i, (Hv p (s i) (x i)-slf (s i)/2)-DD p/2 ≤ ∑ i, ∑ j ∈ Iio i, 1/‖x i-x j‖ := by
  let f (i j) := ∑ l ∈ range 3, ∑ m ∈ range 3, kc l*kc m*Ph (s i/(l+1)+s j/(m+1)) (‖x i-x j‖^2)
  have a := tri f fun i j => by simp only [f]; rw [sum_comm]; congr! 2; rw [norm_sub_rev,add_comm]; /-> i j : Fin n;  a✝¹ : x✝¹ ∈ range 3;  a✝ : x✝ ∈ range 3  ⊢ kc x✝ * kc x✝¹ * Ph (s j / (↑x✝¹ + 1) + s i / (↑x✝ + 1)) (‖x j - x i‖ ^ 2) = kc x✝¹ * kc x✝ * Ph (s j / (↑x✝¹ + 1) + s i / (↑x✝ + 1)) (‖x j - x i‖ ^ 2) -/ ring
  --> a : ∑ i, ∑ j, f i j = 2 * ∑ i, ∑ j < i, f i j + ∑ i, f i i
  have b : ∑ i, ∑ j ∈ Iio i, f i j ≤ ∑ i, ∑ j ∈ Iio i, 1/‖x i-x j‖ := sum_le_sum fun i _ => sum_le_sum fun j k => kle2 K (h i) (h j) _ _ (hx i j (mem_Iio.1 k))
  have c (i) : f i i=slf (s i) := by simp [f,slf]
  have d := Ppsd (ι:=(Fin n × Fin 3) ⊕ Fin nq) (Sum.elim (fun i => kc i.2) fun k => -qq p k) (Sum.elim (fun i => s i.1/((i.2:ℕ)+1)) fun k => qw p k) (Sum.elim (fun i => x i.1) fun k => axp (qz p k)) (by
    --> ⊢ ∀ (i : Fin n × Fin 3 ⊕ Fin nq), 0 < Sum.elim (fun i => s i.1 / (↑↑i.2 + 1)) (fun k => qw p ↑k) i
    rintro (i|k); exact div_pos (h _) (by positivity); /-> k : Fin nq  ⊢ 0 < Sum.elim (fun i => s i.1 / (↑↑i.2 + 1)) (fun k => qw p ↑k) (Sum.inr k) -/ exact hq _ k.2)
  --> d : 0 ≤ ∑ i, ∑ j, Sum.elim (fun i => kc ↑i.2) (fun k => -qq p ↑k) i * Sum.elim (fun i => kc ↑i.2) (fun k => -qq p ↑k) j * Ph (Sum.elim (fun i => s i.1 / (↑↑i.2 + 1)) (fun k => qw p ↑k) i + Sum.elim (fun i => s i.1 / (↑↑i.2 + 1)) (fun k => qw p ↑k) j) (‖Sum.elim (fun i => x i.1) (fun k => axp (qz p ↑k)) i - Sum.elim (fun i => x i.1) (fun k => axp (qz p ↑k)) j‖ ^ 2)
  simp only [Fintype.sum_sum_type,Sum.elim_inl,Sum.elim_inr,sum_add_distrib] at d
  have : 0 ≤ (∑ i, ∑ j, f i j+ -∑ i, Hv p (s i) (x i))+(-∑ i, Hv p (s i) (x i)+DD p) := by
    refine d.trans_eq (congrArg₂ _ (congrArg₂ _ ?_ ?_) (congrArg₂ _ ?_ ?_))
    --> ⊢ ∑ a₁, ∑ a₁_1, kc ↑a₁.2 * kc ↑a₁_1.2 * Ph (s a₁.1 / (↑↑a₁.2 + 1) + s a₁_1.1 / (↑↑a₁_1.2 + 1)) (‖x a₁.1 - x a₁_1.1‖ ^ 2) = ∑ i, ∑ j, f i j
    · simp only [f,Fintype.sum_prod_type,Finset.sum_range]; /-> ⊢ ∑ x_1, ∑ x_2, ∑ x_3, ∑ x_4, kc ↑x_2 * kc ↑x_4 * Ph (s x_1 / (↑↑x_2 + 1) + s x_3 / (↑↑x_4 + 1)) (‖x x_1 - x x_3‖ ^ 2) = ∑ x_1, ∑ x_2, ∑ i, ∑ i_1, kc ↑i * kc ↑i_1 * Ph (s x_1 / (↑↑i + 1) + s x_2 / (↑↑i_1 + 1)) (‖x x_1 - x x_2‖ ^ 2) -/ exact sum_congr rfl fun _ _ => sum_comm
    rotate_left 2
    --> ⊢ ∑ a₂, ∑ a₂_1, -qq p ↑a₂ * -qq p ↑a₂_1 * Ph (qw p ↑a₂ + qw p ↑a₂_1) (‖axp (qz p ↑a₂) - axp (qz p ↑a₂_1)‖ ^ 2) = DD p
    · simp [DD,Finset.sum_range,nsq,axp]
    --> ⊢ ∑ a₂, ∑ a₁, -qq p ↑a₂ * kc ↑a₁.2 * Ph (qw p ↑a₂ + s a₁.1 / (↑↑a₁.2 + 1)) (‖axp (qz p ↑a₂) - x a₁.1‖ ^ 2) = -∑ i, Hv p (s i) (x i)
    all_goals
      try rw [sum_comm (s:=(univ : Finset (Fin nq)))]
      simp only [Hv,Fintype.sum_prod_type,Finset.sum_range,mul_sum,← sum_neg_distrib]
      refine sum_congr rfl fun i _ => ?_
      rw [sum_comm]; congr! 2; simp only [norm_sub_rev (x i)]; ring_nf
  simp only [c] at a; rw [sum_sub_distrib,← sum_div]; /-> a : ∑ i, ∑ j, f i j = 2 * ∑ i, ∑ j < i, f i j + ∑ x, slf (s x)  ⊢ ∑ x_1, Hv p (s x_1) (x x_1) - (∑ i, slf (s i)) / 2 - DD p / 2 ≤ ∑ i, ∑ j < i, 1 / ‖x i - x j‖ -/ linarith
end
section
abbrev Cfg := Fin 30 → Space
lemma oneb {n} (i : Fin n) {f : Fin n → Space → ℝ} {a : Fin n → ℝ} (h : ∀ i, HI (f i) (a i)) {w : Space → ℝ} {v} (k : HI w v) :
    HI (fun x : Fin n → Space => w (x i)*∏ l ∈ univ.erase i, f l (x l)) (v*∏ l ∈ univ.erase i, a l) := by
  refine (HI.pi (f:=fun l x => if l=i then w x else f l x) (a:=fun l => if l=i then v else a l) fun l => by by_cases e : l=i <;> simp [e,k,h]).c (fun x => ?_) ?_ <;>
  simp [prod_ite,filter_eq',filter_ne']
lemma pe2 {n} (i : Fin (n+2)) (j : Fin (n+1)) (f : Fin (n+2) → ℝ) : ∏ l ∈ (univ.erase i).erase (i.succAbove j), f l = ∏ k, f (i.succAbove (j.succAbove k)) := by
  rw [← filter_ne',← filter_ne',prod_filter,prod_filter,Fin.prod_univ_succAbove _ i,Fin.prod_univ_succAbove _ j]; /-> ⊢ (if i ≠ i then if i ≠ i.succAbove j then f i else 1 else 1) * ((if i.succAbove j ≠ i then if i.succAbove j ≠ i.succAbove j then f (i.succAbove j) else 1 else 1) * ∏ i_1, if i.succAbove (j.succAbove i_1) ≠ i then if i.succAbove (j.succAbove i_1) ≠ i.succAbove j then f (i.succAbove (j.succAbove i_1)) else 1 else 1) = … -/ simp
lemma mpS {n} (i : Fin (n+1)) : MeasurePreserving (fun x : Fin (n+1) → Space => (x i,fun k => x (i.succAbove k))) := volume_preserving_piFinSuccAbove (fun _ => Space) i
lemma twob {n} (i j : Fin (n+2)) (e : j≠i) {f : Fin (n+2) → Space → ℝ} {a : Fin (n+2) → ℝ} (h : ∀ i, HI (f i) (a i)) {w : Space × Space → ℝ} {v} (k : HI w v) :
    HI (fun x : Fin (n+2) → Space => w (x i,x j)*∏ l ∈ (univ.erase i).erase j, f l (x l)) (v*∏ l ∈ (univ.erase i).erase j, a l) := by
  obtain ⟨j,rfl⟩ := Fin.exists_succAbove_eq e
  --> j : Fin (n + 1);  e : i.succAbove j ≠ i
  --> ⊢ HI (fun x => w (x i, x (i.succAbove j)) * ∏ l ∈ (univ.erase i).erase (i.succAbove j), f l (x l)) (v * ∏ l ∈ (univ.erase i).erase (i.succAbove j), a l)
  simp only [pe2]
  --> ⊢ HI (fun x => w (x i, x (i.succAbove j)) * ∏ k, f (i.succAbove (j.succAbove k)) (x (i.succAbove (j.succAbove k)))) (v * ∏ k, a (i.succAbove (j.succAbove k)))
  have m : MeasurePreserving (Prod.map (id : Space → Space) (fun x : Fin (n+1) → Space => (x j,fun k => x (j.succAbove k)))) := (MeasurePreserving.id volume).prod (mpS j)
  exact (((k.prod (HI.pi fun l => h (i.succAbove (j.succAbove l)))).mp volume_preserving_prodAssoc.symm).mp m).mp (mpS i)
def ee (k : Fin 3) : Space := EuclideanSpace.single k 1
def DP (f : Cfg → ℝ) (i : Fin 30) (k : Fin 3) (x : Cfg) := fderiv ℝ f x (Pi.single i (ee k))
def D1 (f : Space → ℝ) (k : Fin 3) (x : Space) := fderiv ℝ f x (ee k)
lemma dline {E} [NormedAddCommGroup E] [NormedSpace ℝ E] {f : E → ℝ} (h : Differentiable ℝ f) (x v : E) : HasDerivAt (fun t : ℝ => f (x+t • v)) (fderiv ℝ f x v) 0 := (h x).hasFDerivAt.hasLineDerivAt v
lemma sdiff' {E} [NormedAddCommGroup E] [NormedSpace ℝ E] {f : E → ℝ} (h : ContDiff ℝ (⊤:ℕ∞) f) : Differentiable ℝ f := h.differentiable (by simp)
lemma dcont {E} [NormedAddCommGroup E] [NormedSpace ℝ E] {f : E → ℝ} (h : ContDiff ℝ (⊤:ℕ∞) f) (v) : Continuous (fderiv ℝ f · v) := (h.continuous_fderiv (by simp)).clm_apply continuous_const
open Equiv in
irreducible_def SG : Finset (Perm (Fin 30)) := univ.filter fun σ => ∀ i, (σ i).val/15=i.val/15
abbrev PM := Equiv.Perm (Fin 30)
lemma mSG {σ : PM} : σ ∈ SG ↔ ∀ i, (σ i).val/15=i.val/15 := by rw [SG_def]; /-> ⊢ σ ∈ {σ | ∀ (i : Fin 30), ↑(σ i) / 15 = ↑i / 15} ↔ ∀ (i : Fin 30), ↑(σ i) / 15 = ↑i / 15 -/ simp only [mem_filter,mem_univ,true_and]
lemma swSG {σ : PM} (h : σ ∈ SG) (i j) : σ*Equiv.swap i j ∈ SG ↔ i.val/15=j.val/15 := by
  rw [mSG] at *; simp only [Equiv.Perm.mul_apply,h]
  --> h : ∀ (i : Fin 30), ↑(σ i) / 15 = ↑i / 15
  --> ⊢ (∀ (i_1 : Fin 30), ↑((Equiv.swap i j) i_1) / 15 = ↑i_1 / 15) ↔ ↑i / 15 = ↑j / 15
  exact ⟨fun h => by simpa using h j,fun h k => by grind⟩
def sn (σ : PM) : ℝ := (Equiv.Perm.sign σ : ℤ)
lemma sn2 (σ) : sn σ*sn σ=1 := by unfold sn; /-> ⊢ ↑↑(Equiv.Perm.sign σ) * ↑↑(Equiv.Perm.sign σ) = 1 -/ rcases Int.units_eq_one_or (Equiv.Perm.sign σ) with h|h <;> simp [h]
lemma snw (σ) {i j} (h : i≠j) : sn (σ*Equiv.swap i j) = -sn σ := by simp [sn,h]
attribute [irreducible] sn
def sl (φ : Fin 30 → Space → ℝ) (x : Cfg) := ∑ σ ∈ SG, sn σ*∏ i, φ (σ i) (x i)
lemma slP (φ) : Pauli 15 (sl φ) := by
  intro i j n h x
  --> i j : Fin 30;  n : i ≠ j;  h : ↑i < 15 ↔ ↑j < 15;  x : Fin 30 → Space
  --> ⊢ sl φ (x ∘ ⇑(Equiv.swap i j)) = -sl φ x
  have e {σ} (k : σ ∈ SG) := (swSG k i j).2 (by omega)
  --> e : ∀ {σ : Equiv.Perm (Fin 30)}, σ ∈ SG → σ * Equiv.swap i j ∈ SG
  rw [sl,sl,← sum_neg_distrib]
  --> ⊢ ∑ σ ∈ SG, sn σ * ∏ i_1, φ (σ i_1) ((x ∘ ⇑(Equiv.swap i j)) i_1) = ∑ x_1 ∈ SG, -(sn x_1 * ∏ i, φ (x_1 i) (x i))
  refine sum_nbij' (·*Equiv.swap i j) (·*Equiv.swap i j) (fun _ => e) (fun _ => e) (by simp) (by simp) fun σ _ => ?_
  --> σ : Equiv.Perm (Fin 30);  x✝ : σ ∈ SG
  --> ⊢ … = -(sn (σ * Equiv.swap i j) * ∏ i_1, φ ((σ * Equiv.swap i j) i_1) (x i_1))
  rw [snw _ n,← Equiv.prod_comp (Equiv.swap i j)]; /-> ⊢ sn σ * ∏ i_1, φ (σ ((Equiv.swap i j) i_1)) ((x ∘ ⇑(Equiv.swap i j)) ((Equiv.swap i j) i_1)) = -(-sn σ * …) -/ simp
lemma pm2 {σ τ : PM} {i j} (h : ∀ l, l≠j → l≠i → σ l=τ l) : τ=σ ∨ τ=σ*Equiv.swap i j := by
  obtain ⟨a,ha⟩ := σ.surjective (τ i)
  --> a : Fin 30;  ha : σ a = τ i
  obtain ⟨b,hb⟩ := σ.surjective (τ j)
  --> b : Fin 30;  hb : σ b = τ j
  have t (a b) : τ a=τ b → a=b := fun h => τ.injective h
  have A : a=i ∨ a=j := by have := h a; have := t a i; /-> this✝ : a ≠ j → a ≠ i → σ a = τ a;  this : τ a = τ i → a = i -/ grind
  have B : b=i ∨ b=j := by have := h b; have := t b j; /-> this✝ : b ≠ j → b ≠ i → σ b = τ b;  this : τ b = τ j → b = j -/ grind
  have := t i j
  --> this : τ i = τ j → i = j
  rcases A with A|A
  --> A : a = i
  · left; refine Equiv.ext fun l => ?_; have := h l; /-> l : Fin 30;  this : l ≠ j → l ≠ i → σ l = τ l  ⊢ τ l = σ l -/ grind
  --> A : a = j
  · right; refine Equiv.ext fun l => ?_; have := h l; rw [Equiv.Perm.mul_apply]; /-> l : Fin 30;  this : l ≠ j → l ≠ i → σ l = τ l  ⊢ τ l = σ ((Equiv.swap i j) l) -/ grind
section
variable {φ : Fin 30 → Space → ℝ} (O : ∀ i j, i.val/15=j.val/15 → HI (fun x => φ i x*φ j x) (if i=j then 1 else 0))
include O
lemma sl1 (u : Fin 30 → Space → ℝ) (w : Space → ℝ) {M : Fin 30 → Fin 30 → ℝ} (h : ∀ a b, HI (fun x => u a x*u b x*w x) (M a b)) (i) :
    HI (fun x : Cfg => w (x i)*(∑ σ ∈ SG, sn σ*(u (σ i) (x i)*∏ l ∈ univ.erase i, φ (σ l) (x l)))^2) (∑ σ ∈ SG, M (σ i) (σ i)) := by
  refine (HI.sum SG fun σ a => HI.sum SG fun τ b => (oneb i (fun l => O (σ l) (τ l) (by rw [mSG.1 a,mSG.1 b])) (h (σ i) (τ i))).mul (sn σ*sn τ)).c (fun x => ?_) (sum_congr rfl fun σ a => ?_)
  --> x : Fin 30 → Space
  --> ⊢ … = ∑ i_1 ∈ SG, ∑ i_2 ∈ SG, sn i_1 * sn i_2 * (u (i_1 i) (x i) * u (i_2 i) (x i) * w (x i) * ∏ l ∈ univ.erase i, φ (i_1 l) (x l) * φ (i_2 l) (x l))
  · rw [sq,sum_mul_sum]; simp only [mul_sum,prod_mul_distrib]; congr! 2; /-> x✝¹ : Equiv.Perm (Fin 30);  a✝¹ : x✝¹ ∈ SG;  x✝ : Equiv.Perm (Fin 30);  a✝ : x✝ ∈ SG  ⊢ w (x i) * (sn x✝¹ * (u (x✝¹ i) (x i) * ∏ l ∈ univ.erase i, φ (x✝¹ l) (x l)) * (sn x✝ * (u (x✝ i) (x i) * ∏ l ∈ univ.erase i, φ (x✝ l) (x l)))) = sn x✝¹ * sn x✝ * (u (x✝¹ i) (x i) * u (x✝ i) (x i) * w (x i) * ((∏ x_1 ∈ univ.erase i, φ (x✝¹ x_1) (x x_1)) * ∏ x_1 ∈ univ.erase i, φ (x✝ x_1) (x x_1))) -/ ring
  --> σ : Equiv.Perm (Fin 30);  a : σ ∈ SG
  --> ⊢ M (σ i) (σ i) = ∑ i_1 ∈ SG, sn σ * sn i_1 * (M (σ i) (i_1 i) * ∏ l ∈ univ.erase i, if σ l = i_1 l then 1 else 0)
  · rw [sum_eq_single_of_mem σ a]; /-> ⊢ M (σ i) (σ i) = sn σ * sn σ * (M (σ i) (σ i) * ∏ l ∈ univ.erase i, if σ l = σ l then 1 else 0) -/ simp [sn2]
    --> ⊢ ∀ b ∈ SG, b ≠ σ → sn σ * sn b * (M (σ i) (b i) * ∏ l ∈ univ.erase i, if σ l = b l then 1 else 0) = 0
    intro τ _ n; rw [prod_boole,if_neg]; /-> τ : Equiv.Perm (Fin 30);  a✝ : τ ∈ SG;  n : τ ≠ σ  ⊢ sn σ * sn τ * (M (σ i) (τ i) * 0) = 0 -/ simp
    --> τ : Equiv.Perm (Fin 30);  a✝ : τ ∈ SG;  n : τ ≠ σ  ⊢ ¬∀ i_1 ∈ univ.erase i, σ i_1 = τ i_1
    intro k; rcases pm2 (i:=i) (j:=i) fun l e _ => k l (by simp [e]) with e|e
    --> k : ∀ i_1 ∈ univ.erase i, σ i_1 = τ i_1;  e : τ = σ  ⊢ False
    exact n e; /-> k : ∀ i_1 ∈ univ.erase i, σ i_1 = τ i_1;  e : τ = σ * Equiv.swap i i  ⊢ False -/ exact n (by rw [e,Equiv.swap_self]; /-> ⊢ σ * Equiv.refl (Fin 30) = σ -/ rfl)
lemma sl0 (w : Space → ℝ) {M : Fin 30 → Fin 30 → ℝ} (h : ∀ a b, HI (fun x => φ a x*φ b x*w x) (M a b)) (i) :
    HI (fun x : Cfg => w (x i)*sl φ x^2) (∑ σ ∈ SG, M (σ i) (σ i)) :=
  (sl1 O φ w h i).c (fun x => by simp only [sl,← mul_prod_erase univ _ (mem_univ i)]) rfl
lemma sl2 {M : Fin 30 → Fin 30 → Fin 30 → Fin 30 → ℝ} (h : ∀ a b c d, HI (fun p : Space × Space => φ a p.1*φ b p.1*(φ c p.2*φ d p.2)*(1/‖p.1-p.2‖)) (M a b c d)) (i j) (n : j≠i) :
    HI (fun x : Cfg => 1/‖x i-x j‖*sl φ x^2) (∑ σ ∈ SG, (M (σ i) (σ i) (σ j) (σ j)-if (σ i).val/15=(σ j).val/15 then M (σ i) (σ j) (σ j) (σ i) else 0)) := by
  refine (HI.sum SG fun σ a => HI.sum SG fun τ b => (twob i j n (fun l => O (σ l) (τ l) (by rw [mSG.1 a,mSG.1 b])) (h (σ i) (τ i) (σ j) (τ j))).mul (sn σ*sn τ)).c (fun x => ?_) (sum_congr rfl fun σ a => ?_)
  --> x : Fin (28 + 2) → Space
  --> ⊢ 1 / ‖x i - x j‖ * sl φ x ^ 2 = ∑ i_1 ∈ SG, ∑ i_2 ∈ SG, sn i_1 * sn i_2 * (φ (i_1 i) (x i, x j).1 * φ (i_2 i) (x i, x j).1 * (φ (i_1 j) (x i, x j).2 * φ (i_2 j) (x i, x j).2) * (1 / ‖(x i, x j).1 - (x i, x j).2‖) * ∏ l ∈ (univ.erase i).erase j, φ (i_1 l) (x l) * φ (i_2 l) (x l))
  · rw [sl,sq,sum_mul_sum]; simp only [mul_sum,prod_mul_distrib,← mul_prod_erase univ _ (mem_univ i),← mul_prod_erase (univ.erase i) _ (mem_erase.2 ⟨n,mem_univ j⟩)]; congr! 2; /-> x✝¹ : Equiv.Perm (Fin 30);  a✝¹ : x✝¹ ∈ SG;  x✝ : Equiv.Perm (Fin 30);  a✝ : x✝ ∈ SG  ⊢ (long) -/ ring
  --> σ : Equiv.Perm (Fin 30);  a : σ ∈ SG
  --> ⊢ … = ∑ i_1 ∈ SG, sn σ * sn i_1 * (M (σ i) (i_1 i) (σ j) (i_1 j) * ∏ l ∈ (univ.erase i).erase j, if σ l = i_1 l then 1 else 0)
  · have ne : σ*Equiv.swap i j≠σ := by simp [n.symm]
    trans ∑ τ ∈ SG, ((if τ=σ then M (σ i) (σ i) (σ j) (σ j) else 0)-if τ=σ*Equiv.swap i j then M (σ i) (σ j) (σ j) (σ i) else 0)
    --> ⊢ … = ∑ τ ∈ SG, ((if τ = σ then M (σ i) (σ i) (σ j) (σ j) else 0) - if τ = σ * Equiv.swap i j then M (σ i) (σ j) (σ j) (σ i) else 0)
    · simp only [sum_sub_distrib,sum_ite_eq',a,swSG a,mSG.1 a,if_true]
    --> ⊢ ∑ τ ∈ SG, ((if τ = σ then M (σ i) (σ i) (σ j) (σ j) else 0) - if τ = σ * Equiv.swap i j then M (σ i) (σ j) (σ j) (σ i) else 0) = …
    refine sum_congr rfl fun τ _ => ?_
    --> τ : Equiv.Perm (Fin 30);  x✝ : τ ∈ SG
    --> ⊢ … = sn σ * sn τ * (M (σ i) (τ i) (σ j) (τ j) * ∏ l ∈ (univ.erase i).erase j, if σ l = τ l then 1 else 0)
    by_cases e : τ=σ
    --> e : τ = σ
    · simp [e,sn2,n.symm]
    --> e : ¬τ = σ
    by_cases f : τ=σ*Equiv.swap i j
    --> f : τ = σ * Equiv.swap i j
    · rw [if_neg e,if_pos f,f,snw _ n.symm,prod_eq_one]; /-> ⊢ 0 - M (σ i) (σ j) (σ j) (σ i) = sn σ * -sn σ * (M (σ i) ((σ * Equiv.swap i j) i) (σ j) ((σ * Equiv.swap i j) j) * 1) -/ simp [sn2]
      --> ⊢ ∀ x ∈ (univ.erase i).erase j, (if σ x = (σ * Equiv.swap i j) x then 1 else 0) = 1
      intro l k; rw [mem_erase,mem_erase] at k; /-> l : Fin (28 + 2);  k : l ≠ j ∧ l ≠ i ∧ l ∈ univ  ⊢ (if σ l = (σ * Equiv.swap i j) l then 1 else 0) = 1 -/ simp [Equiv.swap_apply_of_ne_of_ne k.2.1 k.1]
    --> f : ¬τ = σ * Equiv.swap i j
    rw [if_neg e,if_neg f,prod_boole,if_neg]; /-> ⊢ 0 - 0 = sn σ * sn τ * (M (σ i) (τ i) (σ j) (τ j) * 0) -/ simp
    --> ⊢ ¬∀ i_1 ∈ (univ.erase i).erase j, σ i_1 = τ i_1
    exact fun k => (pm2 (i:=i) (j:=j) fun l a b => k l (by simp [a,b])).elim e f
end
lemma slS {φ : Fin 30 → Space → ℝ} (h : ∀ i, ContDiff ℝ (⊤:ℕ∞) (φ i)) : ContDiff ℝ (⊤:ℕ∞) (sl φ) :=
  ContDiff.sum fun σ _ => contDiff_const.mul (contDiff_prod fun i _ => (h _).comp (contDiff_apply _ _ i))
lemma slD {φ : Fin 30 → Space → ℝ} (h : ∀ i, ContDiff ℝ (⊤:ℕ∞) (φ i)) (i k x) : DP (sl φ) i k x = ∑ σ ∈ SG, sn σ*(D1 (φ (σ i)) k (x i)*∏ l ∈ univ.erase i, φ (σ l) (x l)) := by
  refine (dline (sdiff' (slS h)) _ _).unique (HasDerivAt.fun_sum fun σ _ => HasDerivAt.const_mul _ ?_)
  --> σ : Equiv.Perm (Fin 30);  x✝ : σ ∈ SG
  --> ⊢ HasDerivAt (fun t => ∏ i_1, φ (σ i_1) ((x + t • Pi.single i (ee k)) i_1)) … 0
  refine ((dline (sdiff' (h (σ i))) (x i) (ee k)).mul_const _).congr_of_eventuallyEq (.of_forall fun t => ?_)
  --> t : ℝ  ⊢ … t = (fun y => φ (σ i) (x i + y • ee k) * ∏ l ∈ univ.erase i, φ (σ l) (x l)) t
  simp only [← mul_prod_erase univ _ (mem_univ i)]
  --> ⊢ φ (σ i) ((x + t • Pi.single i (ee k)) i) * ∏ i_1 ∈ univ.erase i, … = φ (σ i) (x i + t • ee k) * ∏ l ∈ univ.erase i, φ (σ l) (x l)
  refine congrArg₂ _ (by simp) (prod_congr rfl fun l k => by simp [(mem_erase.1 k).1])
lemma gaS (s A) : ContDiff ℝ (⊤:ℕ∞) (ga s A) := by
  unfold ga G; simp only [nsq]; fun_prop
lemma nsqD (x A : Space) (k) : HasDerivAt (fun t : ℝ => ‖x+t • ee k-A‖^2) (2*(x k-A k)) 0 := …  -- left out, as it's much like another proof
lemma gaD (s A k x) : D1 (ga s A) k x = -2/s*(x k-A k)*ga s A x :=
  ((dline (sdiff' (gaS s A)) _ _).unique (((nsqD x A k).fun_neg.div_const s).exp.div_const _)).trans (by simp [ga,G]; /-> ⊢ rexp (-‖x - A‖ ^ 2 / s) * (-(2 * (x.ofLp k - A.ofLp k)) / s) / √(π * s) ^ 3 = -2 / s * (x.ofLp k - A.ofLp k) * (rexp (-‖x - A‖ ^ 2 / s) / √(π * s) ^ 3) -/ ring)
lemma mom1 {s : ℝ} (h : 0< s) : HI (fun x : ℝ => exp (-x^2/s)/√(π*s)) 1 ∧ ∀ a b, HI (fun x : ℝ => (x+a)*(x+b)*(exp (-x^2/s)/√(π*s))) (s/2+a*b) := by
  have k := inv_pos.2 h
  --> k : 0 < s⁻¹
  simp only [show ∀ d, -d/s = -s⁻¹*d from fun d => by ring]
  --> ⊢ HI (fun x => rexp (-s⁻¹ * x ^ 2) / √(π * s)) 1 ∧ ∀ (a b : ℝ), HI (fun x => (x + a) * (x + b) * (rexp (-s⁻¹ * x ^ 2) / √(π * s))) (s / 2 + a * b)
  have a0 : HI _ _ := ⟨integrable_exp_neg_mul_sq k,integral_gaussian _⟩
  --> a0 : HI (fun x => rexp (-s⁻¹ * x ^ 2)) √(π / s⁻¹)
  have i1 := integrable_mul_exp_neg_mul_sq k
  --> i1 : Integrable (fun x => x * rexp (-s⁻¹ * x ^ 2)) volume
  have i2 : Integrable fun x : ℝ => x^2*exp (-s⁻¹*x^2) := by simpa using integrable_rpow_mul_exp_neg_mul_sq k (s:=2) (by norm_num)
  have d (x : ℝ) := ((hasDerivAt_pow 2 x).const_mul (-s⁻¹)).exp
  --> d : ∀ (x : ℝ), HasDerivAt (fun x => rexp (-s⁻¹ * x ^ 2)) (rexp (-s⁻¹ * x ^ 2) * (-s⁻¹ * (↑2 * x ^ (2 - 1)))) x
  have z {f g : ℝ → ℝ} (a : Integrable f) (b : Integrable g) (c : ∀ x, HasDerivAt f (g x) x) : HI g 0 := ⟨b,integral_eq_zero_of_hasDerivAt_of_integrable c b a⟩
  have a1 := z a0.1 (i1.const_mul (-2/s)) fun x => (d x).congr_deriv (by simp; /-> x : ℝ  ⊢ -(rexp (-(s⁻¹ * x ^ 2)) * (s⁻¹ * (2 * x))) = -2 / s * (x * rexp (-(s⁻¹ * x ^ 2))) -/ ring)
  --> a1 : HI (fun x => -2 / s * (x * rexp (-s⁻¹ * x ^ 2))) 0
  have a2 := z i1 (a0.sub ((hi i2).mul (2/s))).1 fun x => ((hasDerivAt_id' x).mul (d x)).congr_deriv (by simp; /-> x : ℝ  ⊢ rexp (-(s⁻¹ * x ^ 2)) + -(x * (rexp (-(s⁻¹ * x ^ 2)) * (s⁻¹ * (2 * x)))) = rexp (-(s⁻¹ * x ^ 2)) - 2 / s * (x ^ 2 * rexp (-(s⁻¹ * x ^ 2))) -/ ring)
  --> a2 : HI (fun x => rexp (-s⁻¹ * x ^ 2) - 2 / s * (x ^ 2 * rexp (-s⁻¹ * x ^ 2))) 0
  rw [div_inv_eq_mul] at a0
  --> a0 : HI (fun x => rexp (-s⁻¹ * x ^ 2)) √(π * s)
  refine ⟨(a0.mul (1/√(π*s))).c (fun x => by ring) (by field_simp),fun a b => ((((a0.mul (s/2+a*b)).sub (a1.mul ((a+b)*s/2))).sub (a2.mul (s/2))).mul (1/√(π*s))).c (fun x => by field_simp; ring) (by field_simp; /-> a b : ℝ  ⊢ (s + 2 * a * b) * √(s * π) = (s + 2 * a * b) * √(s * π) - s * (a + b) * 0 - s * 0 -/ ring)⟩
lemma mom3 {s : ℝ} (h : 0< s) (A : Space) (k a b) : HI (fun x => (x k-a)*(x k-b)*ga s A x) (s/2+(A k-a)*(A k-b)) := …  -- left out, as it's proved elsewhere
def BA (a : ℕ) : Space := !₂[bx a 0,bx a 1,bx a 2]
def bs (a : ℕ) := ga (bw a) (BA a)
def BP (a b : ℕ) : Space := !₂[px a b 0,px a b 1,px a b 2]
def Tk (k : Fin 3) (a b : ℕ) := 4/(bw a*bw b)*Sm a b*(pw a b/2+(BP a b k-BA a k)*(BP a b k-BA b k))
def Vn (x : Space) := ∑ n ∈ range 3, Zn n*(1/‖x-axp (Rn n)‖)
section
variable {a b : ℕ} (ha : 0< bw a) (hb : 0< bw b)
include ha hb
lemma pw0 : 0< pw a b := by unfold pw; /-> ⊢ 0 < bw a * bw b / (bw a + bw b) -/ positivity
lemma bsm (x) : bs a x*bs b x=Sm a b*ga (pw a b) (BP a b) x := by
  rw [bs,bs,gamul ha hb]; congr 1
  --> ⊢ G (bw a + bw b) (‖BA a - BA b‖ ^ 2) = Sm a b
  · simp [G,Sm,R2,nsq,BA,sum_range_succ]
  --> ⊢ ga (bw a * bw b / (bw a + bw b)) (ctr (bw a) (bw b) (BA a) (BA b)) x = ga (pw a b) (BP a b) x
  · congr 1; ext k; /-> k : Fin 3  ⊢ (ctr (bw a) (bw b) (BA a) (BA b)).ofLp k = (BP a b).ofLp k -/ fin_cases k <;> simp [ctr,BP,BA,px] <;> ring
lemma bS : HI (fun x => bs a x*bs b x*1) (Sm a b) := ((ga1 (pw0 ha hb) _).mul _).c (fun x => by rw [bsm ha hb,mul_one]) (by simp)
lemma bT (k) : HI (fun x => D1 (bs a) k x*D1 (bs b) k x*1) (Tk k a b) :=
  ((mom3 (pw0 ha hb) _ k _ _).mul _).c (fun x => by
    --> ⊢ D1 (bs a) k x * D1 (bs b) k x * 1 = 4 / (bw a * bw b) * Sm a b * ((x.ofLp k - (BA a).ofLp k) * (x.ofLp k - (BA b).ofLp k) * ga (pw a b) (BP a b) x)
    have := bsm ha hb x; simp only [bs,gaD] at *; linear_combination 4/(bw a*bw b)*(x k-BA a k)*(x k-BA b k)*this) rfl
lemma bTs : Tm a b=(Tk 0 a b+Tk 1 a b+Tk 2 a b)/2 := by
  simp [Tm,Tk,R2,sum_range_succ,BP,BA,px,pw]; field_simp; ring
lemma bV : HI (fun x => bs a x*bs b x*Vn x) (Vm a b) :=
  (HI.sum (range 3) fun n _ => ((conv0 (pw0 ha hb) (BP a b) (axp (Rn n))).mul (Sm a b)).mul (Zn n)).c (fun x => by rw [bsm ha hb,Vn,mul_sum]; congr! 1; ring) (by simp [Vm,nsq,BP,axp])
lemma bE {c d} (hc : 0< bw c) (hd : 0< bw d) : HI (fun p : Space × Space => bs a p.1*bs b p.1*(bs c p.2*bs d p.2)*(1/‖p.1-p.2‖)) (eri a b c d) :=
  ((conv2 (pw0 ha hb) (pw0 hc hd) (BP a b) (BP c d)).mul (Sm a b*Sm c d)).c (fun x => by rw [bsm ha hb,bsm hc hd]; ring) (by simp [eri,nsq,BP,sum_range_succ])
end
def bf (n : ℕ) (M : ℕ → ℕ → ℝ) (u v : ℕ → ℝ) := ∑ a ∈ range n, ∑ b ∈ range n, u a*v b*M a b
lemma bfI {X : Type} [MeasureSpace X] {n M} {f : ℕ → X → ℝ} {w : X → ℝ} (h : ∀ a< n, ∀ b< n, HI (fun x => f a x*f b x*w x) (M a b)) (u v : ℕ → ℝ) :
    HI (fun x => (∑ a ∈ range n, u a*f a x)*(∑ a ∈ range n, v a*f a x)*w x) (bf n M u v) :=
  (HI.sum _ fun a k => HI.sum _ fun b l => (h a (mem_range.1 k) b (mem_range.1 l)).mul _).c (fun x => by rw [sum_mul_sum]; simp only [sum_mul]; congr! 2; ring) rfl
def oc (i : Fin 30) := Ob (i/15) (i%15)
def orb (i : Fin 30) (x) := ∑ a ∈ range nb, oc i a*bs a x
lemma Sms (a b) : Sm a b=Sm b a := by simp only [Sm,R2,add_comm (bw a),sub_sq_comm (bx a _)]
lemma bfs {n} {M : ℕ → ℕ → ℝ} (h : ∀ a b, M a b=M b a) (u v) : bf n M u v=bf n M v u := by
  unfold bf; rw [sum_comm]; congr! 2; rw [h]; ring
lemma gsO (s) (N : ∀ i<15, 0< nr s i) : ∀ i<15, ∀ j< i, bf 15 (Mo s) (GS s i) (GS s j)=0 := by
  intro i; induction i using Nat.strong_induction_on with | _ i ih => ?_
  --> i : ℕ;  ih : ∀ m < i, m < 15 → ∀ j < m, bf 15 (Mo s) (GS s m) (GS s j) = 0
  --> ⊢ i < 15 → ∀ j < i, bf 15 (Mo s) (GS s i) (GS s j) = 0
  intro h j k
  --> h : i < 15;  j : ℕ;  k : j < i
  let c (j) := (∑ b ∈ range 15, GS s j b*Mo s i b)/nr s j
  have e (a) : GS s i a=(if a=i then 1 else 0)-∑ l ∈ range i, c l*GS s l a := by
    rw [GS]; /-> ⊢ (↑(if a = i then 1 else 0) - ∑ j ∈ range i, if j < i then ((∑ b ∈ range 15, GS s j b * Mo s i b) / ∑ c ∈ range 15, ∑ b ∈ range 15, GS s j c * GS s j b * Mo s c b) * GS s j a else 0) = … -/ refine congrArg₂ _ (by simp) (sum_congr rfl fun l k => if_pos (mem_range.1 k))
  have : bf 15 (Mo s) (GS s i) (GS s j)=∑ b ∈ range 15, GS s j b*Mo s i b-∑ l ∈ range i, c l*bf 15 (Mo s) (GS s l) (GS s j) := by
    simp only [bf,e,sub_mul,sum_sub_distrib]; refine congrArg₂ _ (by simp [h]) ?_
    --> ⊢ ∑ x ∈ range 15, ∑ x_1 ∈ range 15, (∑ l ∈ range i, c l * GS s l x) * GS s j x_1 * Mo s x x_1 = ∑ l ∈ range i, c l * ∑ a ∈ range 15, ∑ b ∈ range 15, GS s l a * GS s j b * Mo s a b
    simp only [sum_mul,mul_sum,mul_assoc]; /-> ⊢ ∑ x ∈ range 15, ∑ x_1 ∈ range 15, ∑ x_2 ∈ range i, c x_2 * (GS s x_2 x * (GS s j x_1 * Mo s x x_1)) = ∑ x ∈ range i, ∑ x_1 ∈ range 15, ∑ i ∈ range 15, c x * (GS s x x_1 * (GS s j i * Mo s x_1 i)) -/ rw [sum_comm_cycle]
  rw [this,sum_eq_single_of_mem j (mem_range.2 k),sub_eq_zero]
  --> ⊢ ∑ b ∈ range 15, GS s j b * Mo s i b = c j * bf 15 (Mo s) (GS s j) (GS s j)
  · exact (div_mul_cancel₀ _ (N j (by omega)).ne').symm
  --> ⊢ ∀ b ∈ range i, b ≠ j → c b * bf 15 (Mo s) (GS s b) (GS s j) = 0
  intro l m n; rw [mem_range] at m
  --> l : ℕ;  m : l < i;  n : l ≠ j  ⊢ c l * bf 15 (Mo s) (GS s l) (GS s j) = 0
  rcases n.lt_or_gt with n|n
  --> n : l < j
  · rw [bfs (M:=Mo s) (fun a b => bfs Sms _ _),ih j k (by omega) l n,mul_zero]
  --> n : j < l
  · rw [ih l m (by omega) j n,mul_zero]
lemma orbO (B : ∀ a< nb, 0< bw a) (N : ∀ s<2, ∀ i<15, 0< nr s i) (i j : Fin 30) (e : i.val/15=j.val/15) : HI (fun x => orb i x*orb j x) (if i=j then 1 else 0) := by
  have o (i x) : orb i x=(∑ a ∈ range 15, GS (i/15) (i%15) a*∑ b ∈ range nb, co (i/15) a b*bs b x)/√(nr (i/15) (i%15)) := by
    simp only [orb,oc,Ob,sum_div,sum_mul,mul_sum]; rw [sum_comm]; congr! 2; /-> x✝¹ : ℕ;  a✝¹ : x✝¹ ∈ range 15;  x✝ : ℕ;  a✝ : x✝ ∈ range nb  ⊢ GS (↑i / 15) (↑i % 15) x✝¹ * co (↑i / 15) x✝¹ x✝ / √(nr (↑i / 15) (↑i % 15)) * bs x✝ x = GS (↑i / 15) (↑i % 15) x✝¹ * (co (↑i / 15) x✝¹ x✝ * bs x✝ x) / √(nr (↑i / 15) (↑i % 15)) -/ ring
  have N := N (j/15) (by omega)
  --> N : ∀ i < 15, 0 < nr (↑j / 15) i
  refine ((bfI (n:=15) (M:=Mo (j/15)) (fun a _ b _ => bfI (fun a k b l => bS (B a k) (B b l)) (co (j/15) a) (co (j/15) b)) (GS (j/15) (i%15)) (GS (j/15) (j%15))).mul (1/(√(nr (j/15) (i%15))*√(nr (j/15) (j%15))))).c (fun x => by rw [o,o,e]; ring) ?_
  --> ⊢ (if i = j then 1 else 0) = 1 / (√(nr (↑j / 15) (↑i % 15)) * √(nr (↑j / 15) (↑j % 15))) * bf 15 (Mo (↑j / 15)) (GS (↑j / 15) (↑i % 15)) (GS (↑j / 15) (↑j % 15))
  rcases lt_trichotomy i j with h|rfl|h
  --> h : i < j
  · rw [bfs (M:=Mo _) (fun a b => bfs Sms _ _),gsO _ N _ (by omega) _ (by omega)]; /-> ⊢ (if i = j then 1 else 0) = 1 / (√(nr (↑j / 15) (↑i % 15)) * √(nr (↑j / 15) (↑j % 15))) * 0 -/ simp [h.ne]
  --> e : ↑i / 15 = ↑i / 15;  N : ∀ i_1 < 15, 0 < nr (↑i / 15) i_1
  --> ⊢ (if i = i then 1 else 0) = 1 / (√(nr (↑i / 15) (↑i % 15)) * √(nr (↑i / 15) (↑i % 15))) * bf 15 (Mo (↑i / 15)) (GS (↑i / 15) (↑i % 15)) (GS (↑i / 15) (↑i % 15))
  · have := N (i%15) (by omega); rw [mul_self_sqrt this.le,if_pos rfl]; /-> this : 0 < nr (↑i / 15) (↑i % 15)  ⊢ 1 = 1 / nr (↑i / 15) (↑i % 15) * bf 15 (Mo (↑i / 15)) (GS (↑i / 15) (↑i % 15)) (GS (↑i / 15) (↑i % 15)) -/ exact (one_div_mul_cancel this.ne').symm
  --> h : j < i
  · rw [gsO _ N _ (by omega) _ (by omega)]; simp [h.ne']
lemma flat (n m) (f : ℕ → ℕ → ℝ) : ∑ c ∈ range (m*n), f (c/n) (c%n)=∑ j ∈ range m, ∑ i ∈ range n, f j i := by
  induction m with
  | zero => simp
  | succ m ih =>
    rw [Nat.succ_mul,sum_range_add,ih,sum_range_succ]; congr 1; refine sum_congr rfl fun i h => ?_
    rw [mem_range] at h; rw [mul_comm,Nat.mul_add_div (by omega)]; simp [Nat.div_eq_of_lt h,Nat.mod_eq_of_lt h]
lemma f30 (f : ℕ → ℕ → ℝ) : ∑ i : Fin 30, f (i/15) (i%15)=∑ i ∈ range 15, f 0 i+∑ i ∈ range 15, f 1 i := by
  rw [← Finset.sum_range (fun c => f (c/15) (c%15)),flat 15 2,sum_range_succ _ 1,sum_range_one]
lemma ocP (a b) : ∑ i, oc i a*oc i b=Pt a b := f30 fun s i => Ob s i a*Ob s i b
lemma trs (n) (f : ℕ → ℕ → ℝ) : ∑ a ∈ range n, ∑ b ∈ range n, f a b=∑ a ∈ range n, ∑ b ∈ range (a+1), mlt a b*((f a b+f b a)/2) := by
  induction n with
  --> ⊢ ∑ a ∈ range 0, ∑ b ∈ range 0, f a b = ∑ a ∈ range 0, ∑ b ∈ range (a + 1), mlt a b * ((f a b + f b a) / 2)
  | zero => simp
  | succ n ih =>
    --> ih : ∑ a ∈ range n, ∑ b ∈ range n, f a b = ∑ a ∈ range n, ∑ b ∈ range (a + 1), mlt a b * ((f a b + f b a) / 2)
    --> ⊢ ∑ a ∈ range (n + 1), ∑ b ∈ range (n + 1), f a b = ∑ a ∈ range (n + 1), …
    conv_rhs => rw [sum_range_succ,← ih,sum_range_succ,sum_congr rfl (f:=fun b => mlt n b*_) (g:=fun b => f n b+f b n) fun b h => by simp [mlt,mem_range.1 h]; /-> b : ℕ;  h : b ∈ range n  ⊢ 2 * ((f n b + f b n) / 2) = f n b + f b n -/ ring]
    --> ⊢ … = ∑ a ∈ range n, ∑ b ∈ range n, f a b + (∑ b ∈ range n, (f n b + f b n) + mlt n n * ((f n n + f n n) / 2))
    simp [sum_range_succ,sum_add_distrib,mlt]; /-> ⊢ ∑ x ∈ range n, ∑ b ∈ range n, f x b + ∑ b ∈ range n, f n b + (∑ x ∈ range n, f x n + f n n) = ∑ x ∈ range n, ∑ b ∈ range n, f x b + (∑ b ∈ range n, f n b + ∑ x ∈ range n, f x n + f n n) -/ ring
lemma eri1 (a b c d) : eri a b c d=eri b a c d := by simp only [eri,Sms a b,pw,px,add_comm (bw a),mul_comm (bw a) (bw b),add_comm (bw b*_)]
lemma eri2 (a b c d) : eri a b c d=eri c d a b := by simp only [eri,mul_comm (Sm a b),add_comm (pw a b),sub_sq_comm (px a b _)]
lemma Pms (s a b) : Pm s a b=Pm s b a := by simp only [Pm,mul_comm]
def ME (i j k l : Fin 30) := bf nb (fun a b => bf nb (eri a b) (oc k) (oc l)) (oc i) (oc j)
def JK (i j : Fin 30) := ME i i j j-if i.val/15=j.val/15 then ME i j j i else 0
lemma sJK : ∑ i, ∑ j, JK i j=2*E2 := by
  have x (a b c d) : ∑ i : Fin 30, ∑ j : Fin 30, (if i.val/15=j.val/15 then oc i a*oc i d*(oc j b*oc j c) else 0)=Pm 0 a d*Pm 0 b c+Pm 1 a d*Pm 1 b c := by
    have (s : ℕ) (y : ℝ) := f30 fun t j => if s=t then y*(Ob t j b*Ob t j c) else 0
    --> this : ∀ (s : ℕ) (y : ℝ), (∑ i, if s = ↑i / 15 then y * (Ob (↑i / 15) (↑i % 15) b * Ob (↑i / 15) (↑i % 15) c) else 0) = (∑ i ∈ range 15, if s = 0 then y * (Ob 0 i b * Ob 0 i c) else 0) + ∑ i ∈ range 15, if s = 1 then y * (Ob 1 i b * Ob 1 i c) else 0
    simp only [oc,this]
    --> ⊢ ∑ i, ((∑ i_1 ∈ range 15, if ↑i / 15 = 0 then Ob (↑i / 15) (↑i % 15) a * Ob (↑i / 15) (↑i % 15) d * (Ob 0 i_1 b * Ob 0 i_1 c) else 0) + ∑ i_1 ∈ range 15, if ↑i / 15 = 1 then Ob (↑i / 15) (↑i % 15) a * Ob (↑i / 15) (↑i % 15) d * (Ob 1 i_1 b * Ob 1 i_1 c) else 0) = …
    refine (f30 fun s i => (∑ j ∈ range 15, if s=0 then Ob s i a*Ob s i d*(Ob 0 j b*Ob 0 j c) else 0)+∑ j ∈ range 15, if s=1 then Ob s i a*Ob s i d*(Ob 1 j b*Ob 1 j c) else 0).trans ?_
    --> ⊢ ∑ i ∈ range 15, ((∑ j ∈ range 15, if 0 = 0 then Ob 0 i a * Ob 0 i d * (Ob 0 j b * Ob 0 j c) else 0) + ∑ j ∈ range 15, if 0 = 1 then Ob 0 i a * Ob 0 i d * (Ob 1 j b * Ob 1 j c) else 0) + ∑ i ∈ range 15, ((∑ j ∈ range 15, if 1 = 0 then Ob 1 i a * Ob 1 i d * (Ob 0 j b * Ob 0 j c) else 0) + ∑ j ∈ range 15, if 1 = 1 then Ob 1 i a * Ob 1 i d * (Ob 1 j b * Ob 1 j c) else 0) = …
    simp [Pm,sum_mul_sum]
  trans ∑ a ∈ range nb, ∑ b ∈ range nb, ∑ c ∈ range nb, ∑ d ∈ range nb, eri a b c d*(Pt a b*Pt c d-(Pm 0 a d*Pm 0 b c+Pm 1 a d*Pm 1 b c))
  --> ⊢ ∑ i, ∑ j, JK i j = ∑ a ∈ range nb, ∑ b ∈ range nb, ∑ c ∈ range nb, ∑ d ∈ range nb, eri a b c d * (Pt a b * Pt c d - (Pm 0 a d * Pm 0 b c + Pm 1 a d * Pm 1 b c))
  · simp only [← x,← ocP,sum_mul_sum]; simp only [← sum_sub_distrib,mul_sum,sum_comm (s:=range nb) (t:=(univ : Finset (Fin 30)))]
    --> ⊢ ∑ i, ∑ j, JK i j = ∑ x, ∑ y, ∑ x_1 ∈ range nb, ∑ x_2 ∈ range nb, ∑ x_3 ∈ range nb, ∑ x_4 ∈ range nb, eri x_1 x_2 x_3 x_4 * (oc x x_1 * oc x x_2 * (oc y x_3 * oc y x_4) - if ↑x / 15 = ↑y / 15 then oc x x_1 * oc x x_4 * (oc y x_2 * oc y x_3) else 0)
    refine sum_congr rfl fun i _ => sum_congr rfl fun j _ => ?_
    --> i : Fin 30;  x✝¹ : i ∈ univ;  j : Fin 30;  x✝ : j ∈ univ
    --> ⊢ JK i j = ∑ x ∈ range nb, ∑ x_1 ∈ range nb, ∑ x_2 ∈ range nb, ∑ x_3 ∈ range nb, eri x x_1 x_2 x_3 * (oc i x * oc i x_1 * (oc j x_2 * oc j x_3) - if ↑i / 15 = ↑j / 15 then oc i x * oc i x_3 * (oc j x_1 * oc j x_2) else 0)
    unfold JK; /-> ⊢ (ME i i j j - if ↑i / 15 = ↑j / 15 then ME i j j i else 0) = … -/ split_ifs <;> simp only [ME,bf,mul_sum,sub_zero,← sum_sub_distrib] <;> congr! 4 <;> ring
  --> ⊢ ∑ a ∈ range nb, ∑ b ∈ range nb, ∑ c ∈ range nb, ∑ d ∈ range nb, eri a b c d * (Pt a b * Pt c d - (Pm 0 a d * Pm 0 b c + Pm 1 a d * Pm 1 b c)) = 2 * E2
  trans ∑ a ∈ range nb, ∑ c ∈ range nb, e3 a c
  --> ⊢ … = ∑ a ∈ range nb, ∑ c ∈ range nb, e3 a c
  · rw [trs]; refine sum_congr rfl fun a _ => ?_
    --> a : ℕ;  x✝ : a ∈ range nb
    --> ⊢ ∑ b ∈ range (a + 1), mlt a b * ((… + ∑ c ∈ range nb, ∑ d ∈ range nb, eri b a c d * (Pt b a * Pt c d - (Pm 0 b d * Pm 0 a c + Pm 1 b d * Pm 1 a c))) / 2) = ∑ c ∈ range nb, e3 a c
    unfold e3; rw [sum_comm]; refine sum_congr rfl fun b _ => ?_
    --> b : ℕ;  x✝ : b ∈ range (a + 1)
    --> ⊢ … = ∑ x ∈ range nb, mlt a b * ∑ d ∈ range (x + 1), mlt x d * e2 a b x d
    rw [← mul_sum]; congr 1; simp only [← sum_add_distrib,sum_div]; rw [trs]
    refine sum_congr rfl fun c _ => sum_congr rfl fun d _ => ?_
    --> c : ℕ;  x✝¹ : c ∈ range nb;  d : ℕ;  x✝ : d ∈ range (c + 1)
    --> ⊢ mlt c d * (((… + …) / 2 + (eri a b d c * (Pt a b * Pt d c - (Pm 0 a c * Pm 0 b d + Pm 1 a c * Pm 1 b d)) + eri b a d c * (Pt b a * Pt d c - (Pm 0 b c * Pm 0 a d + Pm 1 b c * Pm 1 a d))) / 2) / 2) = mlt c d * e2 a b c d
    simp only [e2,Pt,sum_range_succ,sum_range_zero,eri1 b a,eri2 a b,eri1 d c,Pms _ b a,Pms _ d c]; ring
  --> ⊢ ∑ a ∈ range nb, ∑ c ∈ range nb, e3 a c = 2 * E2
  have (a c : ℕ) : e3 a c=e3 c a := by
    simp only [e3,mul_sum]; rw [sum_comm]; refine sum_congr rfl fun d _ => sum_congr rfl fun b _ => ?_
    --> d : ℕ;  x✝¹ : d ∈ range (c + 1);  b : ℕ;  x✝ : b ∈ range (a + 1)
    --> ⊢ mlt a b * (mlt c d * e2 a b c d) = mlt c d * (mlt a b * e2 c d a b)
    simp only [e2,sum_range_succ,sum_range_zero,eri2 a b,Pms _ c,Pms _ d]; /-> ⊢ mlt a b * (mlt c d * (eri c d a b * (Pt a b * Pt c d - (0 + (Pm 0 a c * Pm 0 b d + Pm 0 a d * Pm 0 b c) + (Pm 1 a c * Pm 1 b d + Pm 1 a d * Pm 1 b c)) / 2))) = mlt c d * (mlt a b * (eri c d a b * (Pt c d * Pt a b - (0 + (Pm 0 a c * Pm 0 b d + Pm 0 b c * Pm 0 a d) + (Pm 1 a c * Pm 1 b d + Pm 1 b c * Pm 1 a d)) / 2))) -/ ring
  rw [trs,E2,mul_div_cancel₀ _ two_ne_zero]; congr! 3 with a _ b; rw [this b a]; /-> a : ℕ;  a✝¹ : a ∈ range nb;  b : ℕ;  a✝ : b ∈ range (a + 1)  ⊢ (e3 a b + e3 a b) / 2 = e3 a b -/ ring
lemma MEs (i j k l) : ME i j k l=ME k l i j := by
  simp only [ME,bf,mul_sum]; rw [sum_comm_cycle]; refine sum_congr rfl fun c _ => ?_
  --> c : ℕ;  x✝ : c ∈ range nb
  --> ⊢ ∑ x ∈ range nb, ∑ y ∈ range nb, ∑ i_1 ∈ range nb, oc i x * oc j y * (oc k c * oc l i_1 * eri x y c i_1) = ∑ b ∈ range nb, ∑ x ∈ range nb, ∑ i_1 ∈ range nb, oc k c * oc l b * (oc i x * oc j i_1 * eri c b x i_1)
  rw [sum_comm_cycle]; congr! 3; rw [eri2]; /-> a✝² : x✝² ∈ range nb;  a✝¹ : x✝¹ ∈ range nb;  a✝ : x✝ ∈ range nb  ⊢ oc i x✝¹ * oc j x✝ * (oc k c * oc l x✝² * eri c x✝² x✝¹ x✝) = oc k c * oc l x✝² * (oc i x✝¹ * oc j x✝ * eri c x✝² x✝¹ x✝) -/ ring
def Wp (x : Cfg) := ∑ i, ∑ j ∈ Iio i, 1/‖x i-x j‖
def Vt (x : Cfg) := Wp x-∑ i, Vn (x i)
def Kn (f : Cfg → ℝ) (x : Cfg) := ∑ i, ∑ k, DP f i k x^2
lemma trial (B : ∀ a< nb, 0< bw a) (N : ∀ s<2, ∀ i<15, 0< nr s i) : ∃ (f : Cfg → ℝ) (n v : ℝ), ∃ t : Fin 30 → Fin 3 → ℝ, ContDiff ℝ (⊤:ℕ∞) f ∧ Pauli 15 f ∧ 0< n ∧ HI (fun x => f x^2) n ∧ (∀ i k, HI (fun x => DP f i k x^2) (t i k)) ∧ HI (fun x => Vt x*f x^2) v ∧ (∑ i, ∑ k, t i k)/2+v=n*(E1+E2) := by
  have O := orbO B N
  --> O : ∀ (i j : Fin 30), ↑i / 15 = ↑j / 15 → HI (fun x => orb i x * orb j x) (if i = j then 1 else 0)
  have S (i) : ContDiff ℝ (⊤:ℕ∞) (orb i) := ContDiff.sum fun a _ => contDiff_const.mul (gaS _ _)
  have D (i k x) : D1 (orb i) k x=∑ a ∈ range nb, oc i a*D1 (bs a) k x := (dline (sdiff' (S i)) _ _).unique (HasDerivAt.fun_sum fun a _ => (dline (sdiff' (gaS _ _)) _ _).const_mul _)
  have s (i j) := bfI (fun a k b l => bS (B a k) (B b l)) (oc i) (oc j)
  --> s : ∀ (i j : Fin 30), HI (fun x => ((∑ a ∈ range nb, oc i a * bs a x) * ∑ a ∈ range nb, oc j a * bs a x) * 1) (bf nb (fun a b => Sm a b) (oc i) (oc j))
  have s1 (i) : bf nb Sm (oc i) (oc i)=1 := by rw [← (s i i).2]; /-> ⊢ ∫ (x : Space), (fun x => ((∑ a ∈ range nb, oc i a * bs a x) * ∑ a ∈ range nb, oc i a * bs a x) * 1) x = 1 -/ simpa [orb] using (O i i rfl).2
  have n := sl0 O _ s 0
  --> n : HI (fun x => 1 * sl orb x ^ 2) (∑ σ ∈ SG, bf nb (fun a b => Sm a b) (oc (σ 0)) (oc (σ 0)))
  have v := sl0 O Vn fun i j => bfI (fun a k b l => bV (B a k) (B b l)) (oc i) (oc j)
  --> v : ∀ (i : Fin 30), HI (fun x => Vn (x i) * sl orb x ^ 2) (∑ σ ∈ SG, bf nb (fun a b => Vm a b) (oc (σ i)) (oc (σ i)))
  have t (i k) := sl1 O _ _ (fun i j => bfI (fun a h b l => bT (B a h) (B b l) k) (oc i) (oc j)) i
  --> t : ∀ (i : Fin 30) (k : Fin 3), HI (fun x => 1 * (∑ σ ∈ SG, sn σ * ((∑ a ∈ range nb, oc (σ i) a * D1 (bs a) k (x i)) * ∏ l ∈ univ.erase i, orb (σ l) (x l))) ^ 2) (∑ σ ∈ SG, bf nb (Tk k) (oc (σ i)) (oc (σ i)))
  simp only [← D,← slD S,one_mul] at t
  --> t : ∀ (i : Fin 30) (k : Fin 3), HI (fun x => DP (sl orb) i k x ^ 2) (∑ σ ∈ SG, bf nb (Tk k) (oc (σ i)) (oc (σ i)))
  have w := sl2 O (M:=ME) fun i j k l => by
    --> i j k l : Fin 30
    --> ⊢ HI (fun p => orb i p.1 * orb j p.1 * (orb k p.2 * orb l p.2) * (1 / ‖p.1 - p.2‖)) (ME i j k l)
    have := bfI (n:=nb) (f:=fun a (p : Space × Space) => bs a p.1) (w:=fun p => orb k p.2*orb l p.2*(1/‖p.1-p.2‖)) (fun a ha b hb =>
      (bfI (n:=nb) (f:=fun a (p : Space × Space) => bs a p.2) (w:=fun p => bs a p.1*bs b p.1*(1/‖p.1-p.2‖)) (fun c hc d hd => (bE (B a ha) (B b hb) (B c hc) (B d hd)).c (fun x => by ring) rfl) (oc k) (oc l)).c (fun x => by unfold orb; ring) rfl) (oc i) (oc j)
    --> this : HI (fun x => ((∑ a ∈ range nb, oc i a * bs a x.1) * ∑ a ∈ range nb, oc j a * bs a x.1) * (orb k x.2 * orb l x.2 * (1 / ‖x.1 - x.2‖))) (bf nb (fun a b => bf nb (eri a b) (oc k) (oc l)) (oc i) (oc j))
    exact this.c (fun x => by unfold orb; ring) rfl
  --> w : ∀ (i j : Fin 30), j ≠ i → HI (fun x => 1 / ‖x i - x j‖ * sl orb x ^ 2) (∑ σ ∈ SG, (ME (σ i) (σ i) (σ j) (σ j) - if ↑(σ i) / 15 = ↑(σ j) / 15 then ME (σ i) (σ j) (σ j) (σ i) else 0))
  refine ⟨sl orb,SG.card,_,_,slS S,slP _,Nat.cast_pos.2 (card_pos.2 ⟨1,mSG.2 fun _ => rfl⟩),by simpa [s1] using n,t,((HI.all fun i => HI.sum (Iio i) fun j h => w i j (mem_Iio.1 h).ne).sub (HI.all v)).c (fun x => by simp only [Vt,Wp,sub_mul,sum_mul]) rfl,?_⟩
  --> ⊢ (∑ i, ∑ k, ∑ σ ∈ SG, bf nb (Tk k) (oc (σ i)) (oc (σ i))) / 2 + (∑ i, ∑ i_1 < i, ∑ σ ∈ SG, (ME (σ i) (σ i) (σ i_1) (σ i_1) - if ↑(σ i) / 15 = ↑(σ i_1) / 15 then ME (σ i) (σ i_1) (σ i_1) (σ i) else 0) - ∑ i, ∑ σ ∈ SG, bf nb (fun a b => Vm a b) (oc (σ i)) (oc (σ i))) = ↑(#SG) * (E1 + E2)
  simp only [sum_comm (t:=SG)]; rw [sum_div,← sum_sub_distrib,← sum_add_distrib,← nsmul_eq_mul,← sum_const]
  --> ⊢ ∑ x ∈ SG, ((∑ x_1, ∑ x_2, bf nb (Tk x_2) (oc (x x_1)) (oc (x x_1))) / 2 + (∑ x_1, ∑ x_2 < x_1, (ME (x x_1) (x x_1) (x x_2) (x x_2) - if ↑(x x_1) / 15 = ↑(x x_2) / 15 then ME (x x_1) (x x_2) (x x_2) (x x_1) else 0) - ∑ x_1, bf nb (fun a b => Vm a b) (oc (x x_1)) (oc (x x_1)))) = ∑ _x ∈ SG, (E1 + E2)
  refine sum_congr rfl fun σ _ => ?_
  --> σ : Equiv.Perm (Fin 30);  x✝ : σ ∈ SG
  --> ⊢ (∑ x, ∑ x_1, bf nb (Tk x_1) (oc (σ x)) (oc (σ x))) / 2 + (∑ x, ∑ x_1 < x, (ME (σ x) (σ x) (σ x_1) (σ x_1) - if ↑(σ x) / 15 = ↑(σ x_1) / 15 then ME (σ x) (σ x_1) (σ x_1) (σ x) else 0) - ∑ x, bf nb (fun a b => Vm a b) (oc (σ x)) (oc (σ x))) = E1 + E2
  have a := tri (fun i j => JK (σ i) (σ j)) fun i j => by simp only [JK,MEs (σ i),eq_comm]
  --> a : ∑ i, ∑ j, JK (σ i) (σ j) = 2 * ∑ i, ∑ j < i, JK (σ i) (σ j) + ∑ i, JK (σ i) (σ i)
  simp only [show ∀ i, JK i i=0 by simp [JK],sum_const_zero,Equiv.sum_comp σ (JK _)] at a
  --> a : ∑ x, ∑ i, JK (σ x) i = 2 * ∑ i, ∑ j < i, JK (σ i) (σ j) + 0
  rw [Equiv.sum_comp σ (fun i => ∑ j, JK i j),sJK] at a
  --> a : 2 * E2 = 2 * ∑ i, ∑ j < i, JK (σ i) (σ j) + 0
  have b (M) : ∑ i, bf nb M (oc (σ i)) (oc (σ i))=∑ a ∈ range nb, ∑ b ∈ range nb, Pt a b*M a b := by
    rw [Equiv.sum_comp σ (fun i => bf nb M (oc i) (oc i))]; simp only [bf,← ocP,sum_mul]; /-> ⊢ ∑ i, ∑ a ∈ range nb, ∑ b ∈ range nb, oc i a * oc i b * M a b = ∑ x ∈ range nb, ∑ x_1 ∈ range nb, ∑ i, oc i x * oc i x_1 * M x x_1 -/ rw [← sum_comm_cycle]
  have c : E1=∑ a ∈ range nb, ∑ b ∈ range nb, ((Pt a b*Tk 0 a b+Pt a b*Tk 1 a b+Pt a b*Tk 2 a b)/2-Pt a b*Vm a b) :=
    sum_congr rfl fun a h => sum_congr rfl fun b k => by rw [bTs (B a (mem_range.1 h)) (B b (mem_range.1 k))]; /-> a : ℕ;  h : a ∈ range nb;  b : ℕ;  k : b ∈ range nb  ⊢ Pt a b * ((Tk 0 a b + Tk 1 a b + Tk 2 a b) / 2 - Vm a b) = (Pt a b * Tk 0 a b + Pt a b * Tk 1 a b + Pt a b * Tk 2 a b) / 2 - Pt a b * Vm a b -/ ring
  simp only [sum_sub_distrib,← sum_div,sum_add_distrib] at c
  --> c : E1 = (∑ x ∈ range nb, ∑ x_1 ∈ range nb, Pt x x_1 * Tk 0 x x_1 + ∑ x ∈ range nb, ∑ x_1 ∈ range nb, Pt x x_1 * Tk 1 x x_1 + ∑ x ∈ range nb, ∑ x_1 ∈ range nb, Pt x x_1 * Tk 2 x x_1) / 2 - ∑ x ∈ range nb, ∑ x_1 ∈ range nb, Pt x x_1 * Vm x x_1
  simp only [Fin.sum_univ_three,sum_add_distrib,b]; unfold JK at a; /-> a : 2 * E2 = 2 * ∑ i, ∑ j < i, (ME (σ i) (σ i) (σ j) (σ j) - if ↑(σ i) / 15 = ↑(σ j) / 15 then ME (σ i) (σ j) (σ j) (σ i) else 0) + 0  ⊢ (∑ a ∈ range nb, ∑ b ∈ range nb, Pt a b * Tk 0 a b + ∑ a ∈ range nb, ∑ b ∈ range nb, Pt a b * Tk 1 a b + ∑ a ∈ range nb, ∑ b ∈ range nb, Pt a b * Tk 2 a b) / 2 + (… - ∑ a ∈ range nb, ∑ b ∈ range nb, Pt a b * Vm a b) = E1 + E2 -/ linarith
end
section
def J (p q a b : ℝ) (f : ℝ → ℝ) := ∫ x in a..b, (p+q*x)*f x
section
variable {p q a b : ℝ} {f g : ℝ → ℝ}
@[fun_prop] lemma Jc {X} [TopologicalSpace X] {f : X → ℝ → ℝ} (h : Continuous fun x : X × ℝ => f x.1 x.2) : Continuous fun x => J p q a b (f x) :=
  intervalIntegral.continuous_parametric_intervalIntegral_of_continuous' (by exact Continuous.mul (by fun_prop) h) _ _
lemma Ja (h : Continuous f) (k : Continuous g) : J p q a b (fun x => f x+g x)=J p q a b f+J p q a b g := by
  simp only [J,mul_add]; /-> ⊢ ∫ (x : ℝ) in a..b, (p + q * x) * f x + (p + q * x) * g x = (∫ (x : ℝ) in a..b, (p + q * x) * f x) + ∫ (x : ℝ) in a..b, (p + q * x) * g x -/ apply intervalIntegral.integral_add <;> apply Continuous.intervalIntegrable <;> fun_prop
lemma Js (h : Continuous f) (k : Continuous g) : J p q a b (fun x => f x-g x)=J p q a b f-J p q a b g := by
  simp only [J,mul_sub]; /-> ⊢ ∫ (x : ℝ) in a..b, (p + q * x) * f x - (p + q * x) * g x = (∫ (x : ℝ) in a..b, (p + q * x) * f x) - ∫ (x : ℝ) in a..b, (p + q * x) * g x -/ apply intervalIntegral.integral_sub <;> apply Continuous.intervalIntegrable <;> fun_prop
lemma Jm (c) : J p q a b (fun x => c*f x)=c*J p q a b f := by simp only [J,mul_left_comm _ c,intervalIntegral.integral_const_mul]
lemma Jr (c) : J p q a b (fun x => f x*c)=J p q a b f*c := by simp only [mul_comm _ c,Jm]
lemma Jf {F : ℝ → ℝ} (h : Continuous f) (d : ∀ x, HasDerivAt F ((p+q*x)*f x) x) : J p q a b f=F b-F a :=
  intervalIntegral.integral_eq_sub_of_hasDerivAt (fun x _ => d x) (Continuous.intervalIntegrable (by fun_prop) _ _)
def Ms (p q a b : ℝ) := p*(b-a)+q*(b^2-a^2)/2
lemma Msd (p q a x) : HasDerivAt (Ms p q a) (p+q*x) x :=
  ((((hasDerivAt_id' x).sub_const a).const_mul p).add ((((hasDerivAt_pow 2 x).sub_const (a^2)).const_mul q).div_const 2)).congr_deriv (by simp; /-> ⊢ q * (2 * x) / 2 = q * x -/ ring)
lemma Ms0 : Ms p q a a=0 := by simp [Ms]
lemma Jk (c) : J p q a b (fun _ => c)=Ms p q a b*c := by rw [Jf continuous_const fun x => (Msd p q a x).mul_const c,Ms0]; /-> ⊢ Ms p q a b * c - 0 * c = Ms p q a b * c -/ ring
structure WK (p q a b : ℝ) : Prop where
  l : a< b
  w : ∀ x, a≤ x → 0≤ p+q*x
  m : 0< Ms p q a b
lemma Jl (W : WK p q a b) (e : ∀ x, a≤ x → x≤ b → f x≤ g x) (h : Continuous f := by fun_prop) (k : Continuous g := by fun_prop) : J p q a b f≤ J p q a b g :=
  intervalIntegral.integral_mono_on W.l.le (Continuous.intervalIntegrable (by fun_prop) _ _) (Continuous.intervalIntegrable (by fun_prop) _ _) fun x h => mul_le_mul_of_nonneg_left (e x h.1 h.2) (W.w x h.1)
lemma Jw {p' q' c d} {f : ℝ → ℝ → ℝ} (h : Continuous fun x : ℝ × ℝ => f x.1 x.2) : J p q a b (fun x => J p' q' c d (f x))=J p' q' c d (fun y => J p q a b (f · y)) := by
  have : (∫ x in Set.uIoc a b, ∫ y in Set.uIoc c d, (p+q*x)*((p'+q'*y)*f x y))=∫ y in Set.uIoc c d, ∫ x in Set.uIoc a b, (p+q*x)*((p'+q'*y)*f x y) := by
    apply integral_integral_swap; rw [Measure.prod_restrict]
    --> ⊢ Integrable (Function.uncurry fun x y => …) ((volume.prod volume).restrict (Set.uIoc a b ×ˢ Set.uIoc c d))
    exact (ContinuousOn.integrableOn_compact (isCompact_uIcc.prod isCompact_uIcc) (Continuous.continuousOn (by unfold Function.uncurry; fun_prop))).mono_set (Set.prod_mono Set.uIoc_subset_uIcc Set.uIoc_subset_uIcc)
  simp only [J,← intervalIntegral.integral_const_mul,mul_left_comm (p'+_)]
  --> ⊢ ∫ (x : ℝ) in a..b, ∫ (x_1 : ℝ) in c..d, (p + q * x) * ((p' + q' * x_1) * f x x_1) = ∫ (x : ℝ) in c..d, ∫ (x_1 : ℝ) in a..b, (p + q * x_1) * ((p' + q' * x) * f x_1 x)
  simp only [intervalIntegral.intervalIntegral_eq_integral_uIoc,integral_smul,this]; /-> ⊢ (if a ≤ b then 1 else -1) • (if c ≤ d then 1 else -1) • ∫ (y : ℝ) in Set.uIoc c d, ∫ (x : ℝ) in Set.uIoc a b, (p + q * x) * ((p' + q' * y) * f x y) = (if c ≤ d then 1 else -1) • (if a ≤ b then 1 else -1) • ∫ (a_1 : ℝ) in Set.uIoc c d, ∫ (x : ℝ) in Set.uIoc a b, (p + q * x) * ((p' + q' * a_1) * f x a_1) ∂volume ∂volume -/ rw [smul_comm]
lemma Jd {f g : ℝ → ℝ → ℝ} (h : Continuous fun x : ℝ × ℝ => f x.1 x.2) (k : Continuous fun x : ℝ × ℝ => g x.1 x.2) (d : ∀ t x, HasDerivAt (f · x) (g t x) t) (t) : HasDerivAt (fun t => J p q a b (f t)) (J p q a b (g t)) t := by
  refine (((Jc k).integral_hasStrictDerivAt 0 t).hasDerivAt.add_const (J p q a b (f 0))).congr_of_eventuallyEq (.of_forall fun t => ?_)
  --> ⊢ (fun t => J p q a b (f t)) t = (fun x => (∫ (x : ℝ) in 0..x, J p q a b (g x)) + J p q a b (f 0)) t
  have := Jw (p:=1) (q:=0) (a:=0) (b:=t) (p':=p) (q':=q) (c:=a) (d:=b) k
  --> this : (J 1 0 0 t fun x => J p q a b (g x)) = J p q a b fun y => J 1 0 0 t fun x => g x y
  have e (x) : J 1 0 0 t (g · x)=f t x-f 0 x := Jf (F:=(f · x)) (by fun_prop) fun t => by simpa using d t x
  simp only [e] at this; rw [Js (by fun_prop) (by fun_prop),J] at this; simp at this ⊢; /-> this : ∫ (x : ℝ) in 0..t, J p q a b (g x) = J p q a b (f t) - J p q a b (f 0)  ⊢ J p q a b (f t) = (∫ (x : ℝ) in 0..t, J p q a b (g x)) + J p q a b (f 0) -/ linarith
macro "jlin" "at" h:ident : tactic => `(tactic| simp (disch := fun_prop) only [Ja,Js,Jm,Jr,Jk] at $h:ident)
lemma poin0 (l : a< b) (w : ∀ x, a≤ x → 0< p+q*x) (k : Continuous g) (d : ∀ x, HasDerivAt f (g x) x) (z : J p q a b f=0) : J p q a b (fun x => f x^2) ≤ ((b-a)/3.14)^2*J p q a b (fun x => g x^2) := by
  have h : Continuous f := continuous_iff_continuousAt.2 fun x => (d x).continuousAt
  have l' := sub_pos.2 l
  --> l' : 0 < b - a
  set r := (b-a)/3.14 with hr
  --> ⊢ (J p q a b fun x => f x ^ 2) ≤ r ^ 2 * J p q a b fun x => g x ^ 2
  have r0 : 0< r := by positivity
  have dj {f} (h : Continuous f) (x) : HasDerivAt (J p q a · f) ((p+q*x)*f x) x := (Continuous.integral_hasStrictDerivAt (f:=fun x => (p+q*x)*f x) (by fun_prop) a x).hasDerivAt
  let F (x) := 2*(J p q a x f*f x)+J p q a x f^2*((tan ((x-(a+b)/2)/r)/r-q/2/(p+q*x))/(p+q*x))+r^2*J p q a x (fun x => g x^2)-J p q a x (fun x => f x^2)
  have D : ∀ x ∈ Set.Icc a b, ∃ v, HasDerivAt F v x ∧ 0≤ v := by
    rintro x ⟨x1,x2⟩
    --> x : ℝ;  x1 : a ≤ x;  x2 : x ≤ b
    have w := w x x1
    --> w : 0 < p + q * x
    have c : 0< cos ((x-(a+b)/2)/r) := cos_pos_of_mem_Ioo ⟨by rw [lt_div_iff₀ r0]; nlinarith [pi_gt_d2,show b-a=3.14*r by rw [hr]; ring],by rw [div_lt_iff₀ r0]; /-> ⊢ x - (a + b) / 2 < π / 2 * r -/ nlinarith [pi_gt_d2,show b-a=3.14*r by rw [hr]; /-> ⊢ b - a = 3.14 * ((b - a) / 3.14) -/ ring]⟩
    have dw := ((hasDerivAt_id' x).const_mul q).const_add p
    --> dw : HasDerivAt (fun x => p + q * x) (q * 1) x
    have dt := (hasDerivAt_tan c.ne').comp x (((hasDerivAt_id' x).sub_const ((a+b)/2)).div_const r)
    --> dt : HasDerivAt (tan ∘ fun x => (x - (a + b) / 2) / r) (1 / cos ((x - (a + b) / 2) / r) ^ 2 * (1 / r)) x
    rw [← inv_one_add_tan_sq c.ne',one_div,inv_inv] at dt
    --> dt : HasDerivAt (tan ∘ fun x => (x - (a + b) / 2) / r) ((1 + tan ((x - (a + b) / 2) / r) ^ 2) * (1 / r)) x
    refine ⟨_,(((((dj h x).fun_mul (d x)).const_mul 2).fun_add (((dj h x).fun_pow 2).fun_mul (((dt.div_const r).fun_sub ((hasDerivAt_const x (q/2)).fun_div dw w.ne')).fun_div dw w.ne'))).fun_add ((dj (f:=fun x => g x^2) (by fun_prop) x).const_mul (r^2))).fun_sub (dj (f:=fun x => f x^2) (by fun_prop) x),?_⟩
    simp only [Function.comp]
    generalize tan _=T; generalize J p q a x f=G; generalize p+q*x=W at w ⊢
    --> T G W : ℝ;  w : 0 < W
    --> ⊢ 0 ≤ 2 * (W * f x * f x + G * g x) + (↑2 * G ^ (2 - 1) * (W * f x) * ((T / r - q / 2 / W) / W) + G ^ 2 * ((((1 + T ^ 2) * (1 / r) / r - (0 * W - q / 2 * (q * 1)) / W ^ 2) * W - (T / r - q / 2 / W) * (q * 1)) / W ^ 2)) + r ^ 2 * (W * g x ^ 2) - W * f x ^ 2
    refine le_of_le_of_eq (b:=W*((f x+G/W*(T/r-q/2/W))^2+(r*g x+G/W/r)^2+3/4*(G*q/W^2)^2)) (by positivity) ?_
    --> ⊢ W * ((f x + G / W * (T / r - q / 2 / W)) ^ 2 + (r * g x + G / W / r) ^ 2 + 3 / 4 * (G * q / W ^ 2) ^ 2) = …
    norm_num; field_simp; /-> ⊢ ((W ^ 2 * f x * r * 2 + G * (W * T * 2 - r * q)) ^ 2 + W ^ 2 * 2 ^ 2 * (W * r ^ 2 * g x + G) ^ 2) * 4 + G ^ 2 * r ^ 2 * q ^ 2 * 2 ^ 2 * 3 = 2 * 4 * (W ^ 3 * r ^ 2 * 2 ^ 2 * (W * f x ^ 2 + G * g x) + G * (W ^ 2 * f x * r * 2 * (W * T * 2 - r * q) + G * (W ^ 2 * 2 * (1 + T ^ 2) - -(r ^ 2 * q ^ 2) - r * q * (W * T * 2 - r * q))) + W ^ 4 * r ^ 4 * 2 * g x ^ 2 - W ^ 4 * f x ^ 2 * r ^ 2 * 2) -/ ring
  choose! v D using D
  --> v : ℝ → ℝ;  D : ∀ x ∈ Set.Icc a b, HasDerivAt F (v x) x ∧ 0 ≤ v x
  have := monotoneOn_of_hasDerivWithinAt_nonneg (convex_Icc a b) (fun x h => (D x h).1.continuousAt.continuousWithinAt) (fun x h => (D x (interior_subset h)).1.hasDerivWithinAt) (fun x h => (D x (interior_subset h)).2) ⟨le_rfl,l.le⟩ ⟨l.le,le_rfl⟩ l.le
  --> this : F a ≤ F b
  simpa [F,z,show ∀ f, J p q a a f=0 by simp [J]] using this
lemma poin (W : WK p q a b) (k : Continuous g) (d : ∀ x, HasDerivAt f (g x) x) : J p q a b (fun x => f x^2)-(Ms p q a b)⁻¹*J p q a b f^2 ≤ ((b-a)/3.14)^2*J p q a b (fun x => g x^2) := by
  have h : Continuous f := continuous_iff_continuousAt.2 fun x => (d x).continuousAt
  have c {f} (h : Continuous f) : Tendsto (J · q a b f) (𝓝 p) (𝓝 (J p q a b f)) := Continuous.tendsto (intervalIntegral.continuous_parametric_intervalIntegral_of_continuous' (by unfold Function.uncurry; fun_prop) _ _) p
  have m : Continuous (Ms · q a b) := by unfold Ms; /-> ⊢ Continuous fun x => x * (b - a) + q * (b ^ 2 - a ^ 2) / 2 -/ fun_prop
  refine le_of_tendsto_of_tendsto (b:=𝓝[>] p) (((c (by fun_prop)).sub (((m.tendsto p).inv₀ W.m.ne').mul ((c h).pow 2))).mono_left nhdsWithin_le_nhds) (((c (by fun_prop)).const_mul _).mono_left nhdsWithin_le_nhds) ?_
  --> ⊢ (fun x => (J x q a b fun x => f x ^ 2) - (Ms x q a b)⁻¹ * J x q a b f ^ 2) ≤ᶠ[𝓝[>] p] fun x => ((b - a) / 3.14) ^ 2 * J x q a b fun x => g x ^ 2
  filter_upwards [self_mem_nhdsWithin] with P (hP : p< P)
  --> P : ℝ;  hP : p < P
  --> ⊢ (J P q a b fun x => f x ^ 2) - (Ms P q a b)⁻¹ * J P q a b f ^ 2 ≤ ((b - a) / 3.14) ^ 2 * J P q a b fun x => g x ^ 2
  have M : 0< Ms P q a b := by have := W.m; unfold Ms at *; /-> m : Continuous fun x => x * (b - a) + q * (b ^ 2 - a ^ 2) / 2;  this : 0 < p * (b - a) + q * (b ^ 2 - a ^ 2) / 2  ⊢ 0 < P * (b - a) + q * (b ^ 2 - a ^ 2) / 2 -/ nlinarith [W.l]
  have := poin0 (p:=P) (q:=q) W.l (fun x h => by linarith [W.w x h]) k (fun x => (d x).sub_const (J P q a b f/Ms P q a b)) (by rw [Js h continuous_const,Jk]; field_simp; /-> ⊢ J P q a b f * (1 - 1) = 0 -/ ring)
  --> this : (J P q a b fun x => (f x - J P q a b f / Ms P q a b) ^ 2) ≤ ((b - a) / 3.14) ^ 2 * J P q a b fun x => g x ^ 2
  simp only [sub_sq] at this; jlin at this
  --> this : (J P q a b fun x => f x ^ 2) - 2 * J P q a b f * (J P q a b f / Ms P q a b) + Ms P q a b * (J P q a b f / Ms P q a b) ^ 2 ≤ …
  refine le_trans (le_of_eq ?_) this; field_simp; /-> ⊢ (J P q a b fun x => f x ^ 2) * Ms P q a b - J P q a b f ^ 2 = (J P q a b fun x => f x ^ 2) * Ms P q a b - J P q a b f ^ 2 * 2 + J P q a b f ^ 2 -/ ring
lemma flux (W : WK p q a b) (k : Continuous g) (d : ∀ x, HasDerivAt f (g x) x) (s t : ℝ) :
    2*(p+q*b)*t*f b-2*(p+q*a)*s*f a-2*((p+q*b)*t-(p+q*a)*s)/Ms p q a b*J p q a b f-Ms p q a b/2*(s^2+t^2) ≤ J p q a b (fun x => g x^2) := by
  have h : Continuous f := continuous_iff_continuousAt.2 fun x => (d x).continuousAt
  have M := W.m
  --> M : 0 < Ms p q a b
  set A := (p+q*a)*s with hA
  --> ⊢ … - 2 * ((p + q * b) * t - A) / Ms p q a b * J p q a b f - Ms p q a b / 2 * (s ^ 2 + t ^ 2) ≤ J p q a b fun x => g x ^ 2
  set B := (p+q*b)*t with hB
  --> ⊢ … - 2 * (B - A) / Ms p q a b * J p q a b f - Ms p q a b / 2 * (s ^ 2 + t ^ 2) ≤ J p q a b fun x => g x ^ 2
  let T (x) := Ms p q a x/Ms p q a b
  have dT (x) : HasDerivAt T _ x := (Msd p q a x).div_const _
  --> dT : ∀ (x : ℝ), HasDerivAt T ((p + q * x) / Ms p q a b) x
  have dF (x) := (((((dT x).const_mul (B-A)).const_add A).fun_mul (d x)).const_mul 2).fun_sub ((((dT x).const_mul (s^2)).fun_add (((dT x).fun_pow 2).const_mul ((t^2-s^2)/2))).const_mul (Ms p q a b))
  --> dF : ∀ (x : ℝ), HasDerivAt (fun i => 2 * ((A + (B - A) * T i) * f i) - Ms p q a b * (s ^ 2 * T i + (t ^ 2 - s ^ 2) / 2 * T i ^ 2)) (2 * ((B - A) * ((p + q * x) / Ms p q a b) * f x + (A + (B - A) * T x) * g x) - Ms p q a b * (s ^ 2 * ((p + q * x) / Ms p q a b) + (t ^ 2 - s ^ 2) / 2 * (↑2 * T x ^ (2 - 1) * ((p + q * x) / Ms p q a b)))) x
  have : _ ≤ J p q a b (fun x => g x^2+2*(B-A)/Ms p q a b*f x) := intervalIntegral.sub_le_integral_of_hasDeriv_right_of_le W.l.le (fun x _ => (dF x).continuousAt.continuousWithinAt) (fun x _ => (dF x).hasDerivWithinAt) (Continuous.integrableOn_Icc (by fun_prop)) (by
    --> ⊢ ∀ x ∈ Set.Ioo a b, 2 * ((B - A) * ((p + q * x) / Ms p q a b) * f x + (A + (B - A) * T x) * g x) - Ms p q a b * (s ^ 2 * ((p + q * x) / Ms p q a b) + (t ^ 2 - s ^ 2) / 2 * (↑2 * T x ^ (2 - 1) * ((p + q * x) / Ms p q a b))) ≤ (p + q * x) * (fun x => g x ^ 2 + 2 * (B - A) / Ms p q a b * f x) x
    rintro x ⟨x1,x2⟩
    --> x : ℝ;  x1 : a < x;  x2 : x < b
    have w := W.w x x1.le
    --> w : 0 ≤ p + q * x
    have t0 : 0≤ T x := div_nonneg (by unfold Ms; nlinarith [W.w a le_rfl]) M.le
    have t1 : 0≤1-T x := sub_nonneg.2 ((div_le_one M).2 (by unfold Ms; /-> ⊢ p * (x - a) + q * (x ^ 2 - a ^ 2) / 2 ≤ p * (b - a) + q * (b ^ 2 - a ^ 2) / 2 -/ nlinarith [W.w b W.l.le]))
    have e : (p+q*x)^2=(1-T x)*(p+q*a)^2+T x*(p+q*b)^2 := by simp only [T]; field_simp; unfold Ms; /-> ⊢ (p + q * x) ^ 2 * (p * (b - a) + q * (b ^ 2 - a ^ 2) / 2) = (p * (b - a) + q * (b ^ 2 - a ^ 2) / 2 - (p * (x - a) + q * (x ^ 2 - a ^ 2) / 2)) * (p + q * a) ^ 2 + (p * (x - a) + q * (x ^ 2 - a ^ 2) / 2) * (p + q * b) ^ 2 -/ ring
    have c : (A+(B-A)*T x)^2≤(p+q*x)^2*((1-T x)*s^2+T x*t^2) := by
      rw [e,hA,hB]; /-> ⊢ ((p + q * a) * s + ((p + q * b) * t - (p + q * a) * s) * T x) ^ 2 ≤ ((1 - T x) * (p + q * a) ^ 2 + T x * (p + q * b) ^ 2) * ((1 - T x) * s ^ 2 + T x * t ^ 2) -/ nlinarith [mul_nonneg (mul_nonneg t0 t1) (sq_nonneg ((p+q*a)*t-(p+q*b)*s))]
    have : 2*((A+(B-A)*T x)*g x)≤(p+q*x)*(g x^2+((1-T x)*s^2+T x*t^2)) := by
      refine le_of_sq_le_sq ?_ (by positivity)
      --> ⊢ (2 * ((A + (B - A) * T x) * g x)) ^ 2 ≤ ((p + q * x) * (g x ^ 2 + ((1 - T x) * s ^ 2 + T x * t ^ 2))) ^ 2
      linarith [mul_le_mul_of_nonneg_left c (sq_nonneg (g x)),sq_nonneg ((p+q*x)*(g x^2-((1-T x)*s^2+T x*t^2)))]
    rw [← sub_nonneg] at this ⊢; refine this.trans_eq ?_; norm_num; field_simp; /-> this : 0 ≤ (p + q * x) * (g x ^ 2 + ((1 - T x) * s ^ 2 + T x * t ^ 2)) - 2 * ((A + (B - A) * T x) * g x)  ⊢ ((p + q * x) * (g x ^ 2 + ((1 - T x) * s ^ 2 + T x * t ^ 2)) - g x * 2 * (A + T x * (B - A))) * Ms p q a b = (p + q * x) * (g x ^ 2 * Ms p q a b + 2 * (B - A) * f x) - (2 * ((p + q * x) * (B - A) * f x + g x * (A + T x * (B - A)) * Ms p q a b) - (p + q * x) * Ms p q a b * (s ^ 2 + T x * (t ^ 2 - s ^ 2))) -/ ring)
  --> this : 2 * ((A + (B - A) * T b) * f b) - Ms p q a b * (s ^ 2 * T b + (t ^ 2 - s ^ 2) / 2 * T b ^ 2) - (2 * ((A + (B - A) * T a) * f a) - Ms p q a b * (s ^ 2 * T a + (t ^ 2 - s ^ 2) / 2 * T a ^ 2)) ≤ J p q a b fun x => g x ^ 2 + 2 * (B - A) / Ms p q a b * f x
  jlin at this; simp only [T,Ms0,zero_div,div_self M.ne',hA,hB] at this ⊢; linarith
lemma flux2 {P Q c d} (W : WK p q a b) (V : WK P Q c d) {f g : ℝ → ℝ → ℝ} (h : Continuous fun x : ℝ × ℝ => f x.1 x.2) (k : Continuous fun x : ℝ × ℝ => g x.1 x.2) (D : ∀ y x, HasDerivAt (f y) (g y x) x) {m} (e : J P Q c d (fun y => J p q a b (f y))=Ms P Q c d*Ms p q a b*m) :
    2*Ms P Q c d/Ms p q a b*((p+q*a)^2*(J P Q c d (f · a)/Ms P Q c d-m)^2+(p+q*b)^2*(J P Q c d (f · b)/Ms P Q c d-m)^2) ≤ J P Q c d (fun y => J p q a b (fun x => g y x^2)) := by
  have (s t : ℝ) := Jl V fun y _ _ => flux W (g:=g y) (by fun_prop) (D y) s t
  --> this : ∀ (s t : ℝ), (J P Q c d fun y => 2 * (p + q * b) * t * f y b - 2 * (p + q * a) * s * f y a - 2 * ((p + q * b) * t - (p + q * a) * s) / Ms p q a b * J p q a b (f y) - Ms p q a b / 2 * (s ^ 2 + t ^ 2)) ≤ J P Q c d fun y => J p q a b fun x => g y x ^ 2
  have := this (-2/Ms p q a b*(p+q*a)*(J P Q c d (f · a)/Ms P Q c d-m)) (2/Ms p q a b*(p+q*b)*(J P Q c d (f · b)/Ms P Q c d-m))
  simp (disch := fun_prop) only [↓Jk,Js,Jm,e] at this
  refine le_trans (le_of_eq ?_) this; have := W.m; have := V.m; field_simp; /-> this✝ : 0 < Ms p q a b;  this : 0 < Ms P Q c d  ⊢ (long) -/ ring
end
def CI (p j i : ℕ) (f : ℝ → ℝ → ℝ) := J 1 0 (gz p j) (gz p (j+1)) fun z => J 0 1 (gr p i) (gr p (i+1)) (f z)
@[fun_prop] lemma CIc {X} [TopologicalSpace X] {p j i} {f : X → ℝ → ℝ → ℝ} (h : Continuous fun x : X × ℝ × ℝ => f x.1 x.2.1 x.2.2) : Continuous fun x => CI p j i (f x) := by
  unfold CI; /-> ⊢ Continuous[inst✝, _] fun x => J 1 0 (gz p j) (gz p (j + 1)) fun z => J 0 1 (gr p i) (gr p (i + 1)) (f x z) -/ fun_prop
lemma Mz (p j) : Ms 1 0 (gz p j) (gz p (j+1))=2*hz p j := by unfold Ms hz; /-> ⊢ 1 * (gz p (j + 1) - gz p j) + 0 * (gz p (j + 1) ^ 2 - gz p j ^ 2) / 2 = 2 * ((gz p (j + 1) - gz p j) / 2) -/ ring
lemma Mr (p i) : Ms 0 1 (gr p i) (gr p (i+1))=ht p i := by unfold Ms ht; /-> ⊢ 0 * (gr p (i + 1) - gr p i) + 1 * (gr p (i + 1) ^ 2 - gr p i ^ 2) / 2 = (gr p (i + 1) ^ 2 - gr p i ^ 2) / 2 -/ ring
lemma momz (p j n : ℕ) : J 1 0 (gz p j) (gz p (j+1)) (fun z => (z-zc p j)^n)=(hz p j^(n+1)-(-hz p j)^(n+1))/(n+1) := by
  rw [Jf (by fun_prop) fun x => ((((hasDerivAt_id' x).sub_const (zc p j)).fun_pow (n+1)).div_const ((n:ℝ)+1)).congr_deriv (by simp; /-> x : ℝ  ⊢ (↑n + 1) * (x - zc p j) ^ n / (↑n + 1) = (x - zc p j) ^ n -/ field_simp)]
  --> ⊢ (gz p (j + 1) - zc p j) ^ (n + 1) / (↑n + 1) - (gz p j - zc p j) ^ (n + 1) / (↑n + 1) = …
  rw [← sub_div]; /-> ⊢ ((gz p (j + 1) - zc p j) ^ (n + 1) - (gz p j - zc p j) ^ (n + 1)) / (↑n + 1) = … -/ congr 3 <;> unfold zc hz <;> ring
lemma momr (p i n : ℕ) : J 0 1 (gr p i) (gr p (i+1)) (fun r => (r^2-tc p i)^n)=(ht p i^(n+1)-(-ht p i)^(n+1))/(2*(n+1)) := by
  rw [Jf (by fun_prop) fun x => ((((hasDerivAt_pow 2 x).sub_const (tc p i)).fun_pow (n+1)).div_const (2*((n:ℝ)+1))).congr_deriv (by simp; /-> x : ℝ  ⊢ (↑n + 1) * (x ^ 2 - tc p i) ^ n * (2 * x) / (2 * (↑n + 1)) = x * (x ^ 2 - tc p i) ^ n -/ field_simp)]
  --> ⊢ (gr p (i + 1) ^ 2 - tc p i) ^ (n + 1) / (2 * (↑n + 1)) - (gr p i ^ 2 - tc p i) ^ (n + 1) / (2 * (↑n + 1)) = …
  rw [← sub_div]; /-> ⊢ (… - (gr p i ^ 2 - tc p i) ^ (n + 1)) / (2 * (↑n + 1)) = … -/ congr 3 <;> unfold tc ht <;> ring
def QP (C : ℕ → ℝ) (t z : ℝ) := C 0+C 1*t+C 2*z+C 3*t^2+C 4*(t*z)+C 5*z^2
def LL (p j i : ℕ) (z r : ℝ) := QP (Cf p j i) (r^2-tc p i) (z-zc p j)+mu p-lam p*slf (sm p j i)/2-vv p j i
@[fun_prop] lemma LLc (p j i) : Continuous fun x : ℝ × ℝ => LL p j i x.1 x.2 := by unfold LL QP; /-> ⊢ Continuous fun x => Cf p j i 0 + Cf p j i 1 * (x.2 ^ 2 - tc p i) + Cf p j i 2 * (x.1 - zc p j) + Cf p j i 3 * (x.2 ^ 2 - tc p i) ^ 2 + Cf p j i 4 * ((x.2 ^ 2 - tc p i) * (x.1 - zc p j)) + Cf p j i 5 * (x.1 - zc p j) ^ 2 + mu p - lam p * slf (sm p j i) / 2 - vv p j i -/ fun_prop
section
variable {p j i : ℕ} {f g : ℝ → ℝ → ℝ}
lemma Ca (h : Continuous fun x : ℝ × ℝ => f x.1 x.2) (k : Continuous fun x : ℝ × ℝ => g x.1 x.2) : CI p j i (fun z r => f z r+g z r)=CI p j i f+CI p j i g := by simp (disch := fun_prop) only [CI,Ja]
lemma Cm (c) : CI p j i (fun z r => c*f z r)=c*CI p j i f := by simp only [CI,Jm]
lemma Ck (c) : CI p j i (fun z r => c)=vol p j i*c := by simp only [CI,Jk,Mz,Mr,vol,mul_assoc]
lemma LLm : CI p j i (LL p j i)=0 ∧ CI p j i (fun z r => LL p j i z r^2)=vol p j i*l2 p j i := by
  obtain ⟨m,hm⟩ : ∃ m : ℕ → ℕ → ℝ → ℝ → ℝ, ∀ a b z r, m a b z r=(r^2-tc p i)^a*(z-zc p j)^b := ⟨_,fun _ _ _ _ => rfl⟩
  have S {ι : Type} (s : Finset ι) (c : ι → ℝ) (a b : ι → ℕ) : CI p j i (fun z r => ∑ k ∈ s, c k*((r^2-tc p i)^a k*(z-zc p j)^b k))=∑ k ∈ s, c k*(J 0 1 (gr p i) (gr p (i+1)) (fun r => (r^2-tc p i)^a k)*J 1 0 (gz p j) (gz p (j+1)) (fun z => (z-zc p j)^b k)) := by
    classical
    induction s using Finset.induction with
    --> ⊢ (CI p j i fun z r => ∑ k ∈ ∅, …) = ∑ k ∈ ∅, …
    | empty => simp [Ck]
    --> k : ι;  n : k ∉ s
    --> ih : (CI p j i fun z r => ∑ k ∈ s, c k * ((r ^ 2 - tc p i) ^ a k * (z - zc p j) ^ b k)) = ∑ k ∈ s, c k * ((J 0 1 (gr p i) (gr p (i + 1)) fun r => (r ^ 2 - tc p i) ^ a k) * J 1 0 (gz p j) (gz p (j + 1)) fun z => (z - zc p j) ^ b k)
    --> ⊢ (CI p j i fun z r => ∑ k ∈ insert k s, …) = ∑ k ∈ insert k s, …
    | insert k s n ih => simp only [sum_insert n]; rw [Ca (by fun_prop) (by fun_prop),ih,Cm]; /-> ⊢ (c k * CI p j i fun z r => (r ^ 2 - tc p i) ^ a k * (z - zc p j) ^ b k) + ∑ k ∈ s, … = c k * ((J 0 1 (gr p i) (gr p (i + 1)) fun r => (r ^ 2 - tc p i) ^ a k) * J 1 0 (gz p j) (gz p (j + 1)) fun z => (z - zc p j) ^ b k) + ∑ k ∈ s, c k * ((J 0 1 (gr p i) (gr p (i + 1)) fun r => (r ^ 2 - tc p i) ^ a k) * J 1 0 (gz p j) (gz p (j + 1)) fun z => (z - zc p j) ^ b k) -/ simp only [CI,Jm,Jr]
  let c := ![-Cf p j i 3*ht p i^2/3-Cf p j i 5*hz p j^2/3,Cf p j i 1,Cf p j i 2,Cf p j i 3,Cf p j i 4,Cf p j i 5]
  let a := ![0,1,0,2,1,0]; let b := ![0,0,1,0,1,2]
  have e : LL p j i=fun z r => ∑ k, c k*((r^2-tc p i)^a k*(z-zc p j)^b k) := by
    ext z r; simp [LL,QP,vv,Fin.sum_univ_six,a,b,c]; /-> z r : ℝ  ⊢ (long) -/ ring
  have e2 (z r) : LL p j i z r^2=∑ k : Fin 6 × Fin 6, c k.1*c k.2*((r^2-tc p i)^(a k.1+a k.2)*(z-zc p j)^(b k.1+b k.2)) := by
    rw [e,sq,sum_mul_sum,Fintype.sum_prod_type]; congr! 2; simp only [pow_add]; /-> x✝¹ : Fin (Nat.succ 0).succ.succ.succ.succ.succ;  a✝¹ : x✝¹ ∈ univ;  x✝ : Fin (Nat.succ 0).succ.succ.succ.succ.succ;  a✝ : x✝ ∈ univ  ⊢ c x✝¹ * ((r ^ 2 - tc p i) ^ a x✝¹ * (z - zc p j) ^ b x✝¹) * (c x✝ * ((r ^ 2 - tc p i) ^ a x✝ * (z - zc p j) ^ b x✝)) = c x✝¹ * c x✝ * ((r ^ 2 - tc p i) ^ a x✝¹ * (r ^ 2 - tc p i) ^ a x✝ * ((z - zc p j) ^ b x✝¹ * (z - zc p j) ^ b x✝)) -/ ac_rfl
  simp only [e2]; rw [e,S,S]; simp only [momr,momz,Fintype.sum_prod_type,Fin.sum_univ_six]
  simp [a,b,c,vol,l2]; constructor <;> ring
structure COK (p j i : ℕ) : Prop where
  r0 : 0≤ gr p i
  r : gr p i< gr p (i+1)
  z : gz p j< gz p (j+1)
  k : 0≤ kx p
  s : 0< sm p j i
  ka : 0< kap p j i
  tx : 0< tx p j i
  tz : 0< tz p j i
variable (O : COK p j i)
include O
lemma COK.t0 : 0< ht p i := by unfold ht; /-> ⊢ 0 < (gr p (i + 1) ^ 2 - gr p i ^ 2) / 2 -/ nlinarith [O.r,O.r0]
lemma COK.z0 : 0< hz p j := by unfold hz; /-> ⊢ 0 < (gz p (j + 1) - gz p j) / 2 -/ linarith [O.z]
lemma COK.c0 : 0< tc p i := by unfold tc; /-> ⊢ 0 < (gr p (i + 1) ^ 2 + gr p i ^ 2) / 2 -/ nlinarith [O.r,O.r0]
lemma COK.v0 : 0< vol p j i := by unfold vol; have := O.t0; have := O.z0; /-> this✝ : 0 < ht p i;  this : 0 < hz p j  ⊢ 0 < 2 * hz p j * ht p i -/ positivity
lemma COK.Wr : WK 0 1 (gr p i) (gr p (i+1)) := ⟨O.r,fun x h => by linarith [O.r0],by rw [Mr]; /-> ⊢ 0 < ht p i -/ exact O.t0⟩
lemma COK.Wz : WK 1 0 (gz p j) (gz p (j+1)) := ⟨O.z,by simp,by rw [Mz]; /-> ⊢ 0 < 2 * hz p j -/ linarith [O.z0]⟩
lemma Cl (e : ∀ z r, |z-zc p j|≤ hz p j → |r^2-tc p i|≤ ht p i → f z r≤ g z r) (h : Continuous fun x : ℝ × ℝ => f x.1 x.2 := by fun_prop) (k : Continuous fun x : ℝ × ℝ => g x.1 x.2 := by fun_prop) : CI p j i f≤ CI p j i g :=
  Jl O.Wz fun z a b => Jl O.Wr fun r c d => e z r (by unfold zc hz; rw [abs_le]; constructor <;> linarith) (by unfold tc ht; rw [abs_le]; /-> ⊢ -((gr p (i + 1) ^ 2 - gr p i ^ 2) / 2) ≤ r ^ 2 - (gr p (i + 1) ^ 2 + gr p i ^ 2) / 2 ∧ r ^ 2 - (gr p (i + 1) ^ 2 + gr p i ^ 2) / 2 ≤ (gr p (i + 1) ^ 2 - gr p i ^ 2) / 2 -/ constructor <;> nlinarith [O.r0])
omit O in
lemma mlow {x X : ℝ} (c : ℝ) (h : |x|≤ X) : -(|c| * X)≤ c*x := (abs_le.1 (by rw [abs_mul]; gcongr)).1
lemma LLb {z r} (a : |z-zc p j|≤ hz p j) (b : |r^2-tc p i|≤ ht p i) : kap p j i≤ KK p j i+vv p j i+LL p j i z r := by
  have q {x X : ℝ} (h : |x|≤ X) : |x^2-X^2/3|≤2/3*X^2 := by rw [abs_le] at *; /-> a : -hz p j ≤ z - zc p j ∧ z - zc p j ≤ hz p j;  b : -ht p i ≤ r ^ 2 - tc p i ∧ r ^ 2 - tc p i ≤ ht p i;  h : -X ≤ x ∧ x ≤ X  ⊢ -(2 / 3 * X ^ 2) ≤ x ^ 2 - X ^ 2 / 3 ∧ x ^ 2 - X ^ 2 / 3 ≤ 2 / 3 * X ^ 2 -/ constructor <;> nlinarith [h.1,h.2]
  have k : _ ≤ KK p j i := le_max_right _ _
  --> k : kap p j i - vv p j i + |Cf p j i 1| * ht p i + |Cf p j i 2| * hz p j + |Cf p j i 3| * (2 / 3 * ht p i ^ 2) + |Cf p j i 4| * (ht p i * hz p j) + |Cf p j i 5| * (2 / 3 * hz p j ^ 2) ≤ KK p j i
  have := mlow (Cf p j i 4) ((abs_mul _ _).trans_le (mul_le_mul b a (abs_nonneg _) O.t0.le))
  --> this : -(|Cf p j i 4| * (ht p i * hz p j)) ≤ Cf p j i 4 * ((r ^ 2 - tc p i) * (z - zc p j))
  unfold LL QP vv at *
  --> k : kap p j i - (Cf p j i 0 + Cf p j i 3 * ht p i ^ 2 / 3 + Cf p j i 5 * hz p j ^ 2 / 3 + mu p - lam p * slf (sm p j i) / 2) + |Cf p j i 1| * ht p i + |Cf p j i 2| * hz p j + |Cf p j i 3| * (2 / 3 * ht p i ^ 2) + |Cf p j i 4| * (ht p i * hz p j) + |Cf p j i 5| * (2 / 3 * hz p j ^ 2) ≤ KK p j i
  --> ⊢ (long)
  linarith [mlow (Cf p j i 1) b,mlow (Cf p j i 2) a,mlow (Cf p j i 3) (q b),mlow (Cf p j i 5) (q a)]
lemma cell {u v w V : ℝ → ℝ → ℝ} (hf : Continuous fun x : ℝ × ℝ => f x.1 x.2) (hu : Continuous fun x : ℝ × ℝ => u x.1 x.2) (hv : Continuous fun x : ℝ × ℝ => v x.1 x.2) (hw : Continuous fun x : ℝ × ℝ => w x.1 x.2) (hV : Continuous fun x : ℝ × ℝ => V x.1 x.2)
    (du : ∀ z r, HasDerivAt (f z) (u z r) r) (dw : ∀ r z, HasDerivAt (f · r) (v z r) z)
    (lo : ∀ z r, |z-zc p j|≤ hz p j → |r^2-tc p i|≤ ht p i → vv p j i+LL p j i z r≤ V z r) :
    let m := CI p j i f/vol p j i
    let R (i) := J 1 0 (gz p j) (gz p (j+1)) (f · (gr p i))/(2*hz p j)
    let Z (j) := J 0 1 (gr p i) (gr p (i+1)) (f (gz p j))/ht p i
    dv p j i*m^2+ce p j i*(CI p j i (fun z r => r*w z r)/vol p j i)^2+ax p j i*(gr p i^2*(R i-m)^2+gr p (i+1)^2*(R (i+1)-m)^2)+az p j i*((Z j-m)^2+(Z (j+1)-m)^2) ≤
    CI p j i fun z r => kx p*(u z r^2+w z r^2)+kz p*v z r^2+V z r*f z r^2 := by
  intro m R Z
  --> m : ℝ;  R Z : ℕ → ℝ
  --> ⊢ dv p j i * m ^ 2 + ce p j i * ((CI p j i fun z r => r * w z r) / vol p j i) ^ 2 + ax p j i * (gr p i ^ 2 * (R i - m) ^ 2 + gr p (i + 1) ^ 2 * (R (i + 1) - m) ^ 2) + az p j i * ((Z j - m) ^ 2 + (Z (j + 1) - m) ^ 2) ≤ CI p j i fun z r => kx p * (u z r ^ 2 + w z r ^ 2) + kz p * v z r ^ 2 + V z r * f z r ^ 2
  have t0 := O.t0; have z0 := O.z0; have c0 := O.c0; have v0 := O.v0; have k0 := O.ka
  --> t0 : 0 < ht p i;  z0 : 0 < hz p j;  c0 : 0 < tc p i;  v0 : 0 < vol p j i;  k0 : 0 < kap p j i
  have em : CI p j i f=vol p j i*m := by simp only [m]; /-> ⊢ CI p j i f = vol p j i * (CI p j i f / vol p j i) -/ field_simp
  clear_value m
  have sw {f : ℝ → ℝ → ℝ} (h : Continuous fun x : ℝ × ℝ => f x.1 x.2) : J 0 1 (gr p i) (gr p (i+1)) (fun r => J 1 0 (gz p j) (gz p (j+1)) (f · r))=CI p j i f := (Jw h).symm
  have f1 : _ ≤ CI p j i (fun z r => u z r^2) := flux2 O.Wr O.Wz hf hu du (m:=m) (by rw [Mz,Mr]; /-> ⊢ (J 1 0 (gz p j) (gz p (j + 1)) fun y => J 0 1 (gr p i) (gr p (i + 1)) (f y)) = 2 * hz p j * ht p i * m -/ exact em)
  --> f1 : 2 * Ms 1 0 (gz p j) (gz p (j + 1)) / Ms 0 1 (gr p i) (gr p (i + 1)) * ((0 + 1 * gr p i) ^ 2 * ((J 1 0 (gz p j) (gz p (j + 1)) fun x => f x (gr p i)) / Ms 1 0 (gz p j) (gz p (j + 1)) - m) ^ 2 + (0 + 1 * gr p (i + 1)) ^ 2 * ((J 1 0 (gz p j) (gz p (j + 1)) fun x => f x (gr p (i + 1))) / Ms 1 0 (gz p j) (gz p (j + 1)) - m) ^ 2) ≤ CI p j i fun z r => u z r ^ 2
  have f2 := flux2 O.Wz O.Wr (f:=fun r z => f z r) (g:=fun r z => v z r) (by fun_prop) (by fun_prop) dw (m:=m) (by rw [Mz,Mr,sw hf,em,vol]; /-> ⊢ 2 * hz p j * ht p i * m = ht p i * (2 * hz p j) * m -/ ring)
  --> f2 : 2 * Ms 0 1 (gr p i) (gr p (i + 1)) / Ms 1 0 (gz p j) (gz p (j + 1)) * ((1 + 0 * gz p j) ^ 2 * ((J 0 1 (gr p i) (gr p (i + 1)) fun x => f (gz p j) x) / Ms 0 1 (gr p i) (gr p (i + 1)) - m) ^ 2 + (1 + 0 * gz p (j + 1)) ^ 2 * ((J 0 1 (gr p i) (gr p (i + 1)) fun x => f (gz p (j + 1)) x) / Ms 0 1 (gr p i) (gr p (i + 1)) - m) ^ 2) ≤ J 0 1 (gr p i) (gr p (i + 1)) fun y => J 1 0 (gz p j) (gz p (j + 1)) fun x => v x y ^ 2
  rw [sw (f:=fun z r => v z r^2) (by fun_prop)] at f2
  --> f2 : … ≤ CI p j i fun z r => v z r ^ 2
  have p1 := Jl O.Wz fun z _ _ => poin O.Wr (g:=u z) (by fun_prop) (du z)
  --> p1 : (J 1 0 (gz p j) (gz p (j + 1)) fun z => (J 0 1 (gr p i) (gr p (i + 1)) fun x => f z x ^ 2) - (Ms 0 1 (gr p i) (gr p (i + 1)))⁻¹ * J 0 1 (gr p i) (gr p (i + 1)) (f z) ^ 2) ≤ J 1 0 (gz p j) (gz p (j + 1)) fun z => ((gr p (i + 1) - gr p i) / 3.14) ^ 2 * J 0 1 (gr p i) (gr p (i + 1)) fun x => u z x ^ 2
  have p2 := poin O.Wz (g:=fun z => J 0 1 (gr p i) (gr p (i+1)) (v z)) (by fun_prop) (Jd hf hv fun z r => dw r z)
  --> p2 : (J 1 0 (gz p j) (gz p (j + 1)) fun x => J 0 1 (gr p i) (gr p (i + 1)) (f x) ^ 2) - (Ms 1 0 (gz p j) (gz p (j + 1)))⁻¹ * (J 1 0 (gz p j) (gz p (j + 1)) fun t => J 0 1 (gr p i) (gr p (i + 1)) (f t)) ^ 2 ≤ ((gz p (j + 1) - gz p j) / 3.14) ^ 2 * J 1 0 (gz p j) (gz p (j + 1)) fun x => J 0 1 (gr p i) (gr p (i + 1)) (v x) ^ 2
  have p3 := Jl O.Wz (f:=fun z => (ht p i)⁻¹*J 0 1 (gr p i) (gr p (i+1)) (v z)^2) (g:=fun z => J 0 1 (gr p i) (gr p (i+1)) (fun r => v z r^2)) fun z _ _ => by
    --> z : ℝ;  x✝¹ : gz p j ≤ z;  x✝ : z ≤ gz p (j + 1)
    --> ⊢ (ht p i)⁻¹ * J 0 1 (gr p i) (gr p (i + 1)) (v z) ^ 2 ≤ J 0 1 (gr p i) (gr p (i + 1)) fun r => v z r ^ 2
    have := Jl O.Wr fun r _ _ => two_mul_le_add_sq (J 0 1 (gr p i) (gr p (i+1)) (v z)/ht p i) (v z r)
    --> this : (J 0 1 (gr p i) (gr p (i + 1)) fun r => 2 * (J 0 1 (gr p i) (gr p (i + 1)) (v z) / ht p i) * v z r) ≤ J 0 1 (gr p i) (gr p (i + 1)) fun r => (J 0 1 (gr p i) (gr p (i + 1)) (v z) / ht p i) ^ 2 + v z r ^ 2
    jlin at this; rw [Mr,← sub_le_iff_le_add'] at this; refine le_trans (le_of_eq ?_) this; field_simp; /-> this : … * J 0 1 (gr p i) (gr p (i + 1)) (v z) - ht p i * … ≤ J 0 1 (gr p i) (gr p (i + 1)) fun x => v z x ^ 2  ⊢ J 0 1 (gr p i) (gr p (i + 1)) (v z) ^ 2 = J 0 1 (gr p i) (gr p (i + 1)) (v z) ^ 2 * (2 - 1) -/ ring
  --> p3 : (J 1 0 (gz p j) (gz p (j + 1)) fun z => (ht p i)⁻¹ * J 0 1 (gr p i) (gr p (i + 1)) (v z) ^ 2) ≤ J 1 0 (gz p j) (gz p (j + 1)) fun z => J 0 1 (gr p i) (gr p (i + 1)) fun r => v z r ^ 2
  jlin at p1; rw [Jm] at p3; simp only [Mz,Mr] at p1 p2 f1 f2
  --> p3 : ((ht p i)⁻¹ * J 1 0 (gz p j) (gz p (j + 1)) fun z => …) ≤ …
  --> p1 : ((J 1 0 (gz p j) (gz p (j + 1)) fun x => J 0 1 (gr p i) (gr p (i + 1)) fun x_1 => f x x_1 ^ 2) - (ht p i)⁻¹ * J 1 0 (gz p j) (gz p (j + 1)) fun x => J 0 1 (gr p i) (gr p (i + 1)) (f x) ^ 2) ≤ … * J 1 0 (gz p j) (gz p (j + 1)) fun x => J 0 1 (gr p i) (gr p (i + 1)) fun x_1 => u x x_1 ^ 2
  --> p2 : … - (2 * hz p j)⁻¹ * … ≤ …
  --> f1 : 2 * (2 * hz p j) / ht p i * ((0 + 1 * gr p i) ^ 2 * (… / (2 * hz p j) - m) ^ 2 + (0 + 1 * gr p (i + 1)) ^ 2 * (… / (2 * hz p j) - m) ^ 2) ≤ CI p j i fun z r => u z r ^ 2
  --> f2 : 2 * ht p i / (2 * hz p j) * ((1 + 0 * gz p j) ^ 2 * (… / ht p i - m) ^ 2 + (1 + 0 * gz p (j + 1)) ^ 2 * (… / ht p i - m) ^ 2) ≤ CI p j i fun z r => v z r ^ 2
  have P : CI p j i (fun z r => f z r^2)-vol p j i*m^2≤((gr p (i+1)-gr p i)/3.14)^2*CI p j i (fun z r => u z r^2)+((gz p (j+1)-gz p j)/3.14)^2*CI p j i (fun z r => v z r^2) := by
    have : vol p j i*m^2=(ht p i)⁻¹*((2*hz p j)⁻¹*CI p j i f^2) := by rw [em,vol]; /-> ⊢ 2 * hz p j * ht p i * m ^ 2 = (ht p i)⁻¹ * ((2 * hz p j)⁻¹ * (2 * hz p j * ht p i * m) ^ 2) -/ field_simp
    rw [this]; unfold CI; /-> ⊢ (J 1 0 (gz p j) (gz p (j + 1)) fun z => J 0 1 (gr p i) (gr p (i + 1)) ((fun z r => f z r ^ 2) z)) - (ht p i)⁻¹ * ((2 * hz p j)⁻¹ * (J 1 0 (gz p j) (gz p (j + 1)) fun z => J 0 1 (gr p i) (gr p (i + 1)) (f z)) ^ 2) ≤ (… * J 1 0 (gz p j) (gz p (j + 1)) fun z => J 0 1 (gr p i) (gr p (i + 1)) ((fun z r => u z r ^ 2) z)) + … * J 1 0 (gz p j) (gz p (j + 1)) fun z => J 0 1 (gr p i) (gr p (i + 1)) ((fun z r => v z r ^ 2) z) -/ linear_combination p1+(ht p i)⁻¹*p2+((gz p (j+1)-gz p j)/3.14)^2*p3
  have C : vol p j i/tc p i*(CI p j i (fun z r => r*w z r)/vol p j i)^2≤ CI p j i (fun z r => w z r^2) := by
    have (s : ℝ) := Cl O (f:=fun z r => 2*s*(r*w z r)) (g:=fun z r => w z r^2+s^2*((r^2-tc p i)^1+tc p i)) fun z r _ _ => by linarith [sq_nonneg (w z r-s*r)]
    --> this : ∀ (s : ℝ), (CI p j i fun z r => 2 * s * (r * w z r)) ≤ CI p j i fun z r => w z r ^ 2 + s ^ 2 * ((r ^ 2 - tc p i) ^ 1 + tc p i)
    have e : CI p j i (fun z r => (r^2-tc p i)^1)=0 := by simp only [CI,momr,Jk]; /-> ⊢ Ms 1 0 (gz p j) (gz p (j + 1)) * ((ht p i ^ (1 + 1) - (-ht p i) ^ (1 + 1)) / (2 * (↑1 + 1))) = 0 -/ simp
    have := this (CI p j i (fun z r => r*w z r)/vol p j i/tc p i)
    --> this : (CI p j i fun z r => 2 * ((CI p j i fun z r => r * w z r) / vol p j i / tc p i) * (r * w z r)) ≤ CI p j i fun z r => w z r ^ 2 + ((CI p j i fun z r => r * w z r) / vol p j i / tc p i) ^ 2 * ((r ^ 2 - tc p i) ^ 1 + tc p i)
    simp (disch := fun_prop) only [Ca,Cm,Ck,e] at this
    --> this : (… * CI p j i fun z r => r * w z r) ≤ (CI p j i fun z r => w z r ^ 2) + … * (0 + vol p j i * tc p i)
    rw [← sub_le_iff_le_add] at this; refine le_trans (le_of_eq ?_) this; field_simp; /-> this : … - … ≤ CI p j i fun z r => w z r ^ 2  ⊢ vol p j i * tc p i * (CI p j i fun z r => r * w z r) ^ 2 = (CI p j i fun z r => r * w z r) ^ 2 * (vol p j i * tc p i * 2 - (0 + vol p j i * tc p i)) -/ ring
  have Q := Cl O (f:=fun z r => m^2*LL p j i z r+(-m^2/kap p j i)*LL p j i z r^2+2*m*(vv p j i+KK p j i)*f z r+(-KK p j i)*f z r^2+(-(vv p j i+KK p j i)*m^2)) (g:=fun z r => V z r*f z r^2) fun z r a b => by
    --> z r : ℝ;  a : |z - zc p j| ≤ hz p j;  b : |r ^ 2 - tc p i| ≤ ht p i
    --> ⊢ m ^ 2 * LL p j i z r + -m ^ 2 / kap p j i * LL p j i z r ^ 2 + 2 * m * (vv p j i + KK p j i) * f z r + -KK p j i * f z r ^ 2 + -(vv p j i + KK p j i) * m ^ 2 ≤ V z r * f z r ^ 2
    have : 0≤ kap p j i*(f z r-m)^2+2*LL p j i z r*m*(f z r-m)+m^2/kap p j i*LL p j i z r^2 :=
      le_of_le_of_eq (b:=(kap p j i*(f z r-m)+LL p j i z r*m)^2/kap p j i) (by positivity) (by field_simp; /-> ⊢ (kap p j i * (f z r - m) + m * LL p j i z r) ^ 2 = kap p j i * (f z r - m) * (kap p j i * (f z r - m) + m * LL p j i z r * 2) + m ^ 2 * LL p j i z r ^ 2 -/ ring)
    linear_combination this+f z r^2*lo z r a b+(f z r-m)^2*LLb O a b
  --> Q : (CI p j i fun z r => m ^ 2 * LL p j i z r + -m ^ 2 / kap p j i * LL p j i z r ^ 2 + 2 * m * (vv p j i + KK p j i) * f z r + -KK p j i * f z r ^ 2 + -(vv p j i + KK p j i) * m ^ 2) ≤ CI p j i fun z r => V z r * f z r ^ 2
  simp (disch := fun_prop) only [↓Ck,Ca,Cm,LLm.2] at Q ⊢
  --> Q : (m ^ 2 * CI p j i (LL p j i) + -m ^ 2 / kap p j i * (vol p j i * l2 p j i) + 2 * m * (vv p j i + KK p j i) * CI p j i f + -KK p j i * CI p j i fun z r => f z r ^ 2) + vol p j i * (-(vv p j i + KK p j i) * m ^ 2) ≤ …
  --> ⊢ … ≤ (kx p * ((CI p j i fun z r => u z r ^ 2) + CI p j i fun z r => w z r ^ 2) + kz p * CI p j i fun z r => v z r ^ 2) + CI p j i fun z r => V z r * f z r ^ 2
  rw [LLm.1,em] at Q
  --> Q : (m ^ 2 * 0 + … + 2 * m * (vv p j i + KK p j i) * (vol p j i * m) + …) + … ≤ …
  have P := mul_le_mul_of_nonneg_left P (show 0≤ KK p j i from le_max_left _ _)
  --> P : KK p j i * ((CI p j i fun z r => f z r ^ 2) - vol p j i * m ^ 2) ≤ KK p j i * (… + …)
  have f1 := mul_le_mul_of_nonneg_left f1 O.tx.le
  --> f1 : tx p j i * (2 * (2 * hz p j) / ht p i * …) ≤ tx p j i * CI p j i fun z r => u z r ^ 2
  have f2 := mul_le_mul_of_nonneg_left f2 O.tz.le
  --> f2 : tz p j i * (2 * ht p i / (2 * hz p j) * …) ≤ tz p j i * CI p j i fun z r => v z r ^ 2
  have C := mul_le_mul_of_nonneg_left C O.k
  --> C : kx p * (vol p j i / tc p i * …) ≤ kx p * CI p j i fun z r => w z r ^ 2
  simp only [dv,ce,ax,az,R,Z,tx,tz] at f1 f2 ⊢
  --> f1 : (kx p - KK p j i * ((gr p (i + 1) - gr p i) / 3.14) ^ 2) * … ≤ (kx p - KK p j i * ((gr p (i + 1) - gr p i) / 3.14) ^ 2) * CI p j i fun z r => u z r ^ 2
  --> f2 : (kz p - KK p j i * ((gz p (j + 1) - gz p j) / 3.14) ^ 2) * … ≤ (kz p - KK p j i * ((gz p (j + 1) - gz p j) / 3.14) ^ 2) * CI p j i fun z r => v z r ^ 2
  --> ⊢ (long)
  linear_combination P+f1+f2+C+Q
end
end
section
lemma sev (m) (f : ℕ → ℝ) : ∑ a ∈ range ((m+6)/7), ∑ e ∈ range (min 7 (m-7*a)), f (7*a+e)=∑ k ∈ range m, f k := by
  rw [sum_sigma']
  refine sum_nbij' (fun x => 7*x.1+x.2) (fun k => ⟨k/7,k%7⟩) ?_ ?_ ?_ ?_ (fun _ _ => rfl) <;> simp only [mem_sigma,mem_range,Sigma.forall,Sigma.mk.injEq,heq_eq_eq] <;> intros <;> omega
lemma sev2 (c m) (f : ℕ → ℝ) : (if c=0 then 0 else ∑ a ∈ range (((min c m+6)/7+6)/7), ∑ b ∈ range (min 7 ((min c m+6)/7-7*a)), ∑ e ∈ range (min 7 (min c m-7*(7*a+b))), f (7*(7*a+b)+e+1))=∑ k ∈ range (min c m), f (k+1) := by
  split_ifs with h; /-> h : c = 0  ⊢ 0 = ∑ k ∈ range (min c m), f (k + 1) -/ simp [h]
  --> h : ¬c = 0  ⊢ … = ∑ k ∈ range (min c m), f (k + 1)
  exact (sev _ _).trans (sev _ fun k => f (k+1))
lemma sh1 (N k) (f : ℕ → ℝ) (h : ∀ c< N, N≤ c+k → f c=0) : ∑ c ∈ range N, (if k≤ c then f (c-k) else 0)=∑ c ∈ range N, f c := by
  rw [← sum_filter,← sum_subset (range_mono (Nat.sub_le N k)) (f:=f) (fun c a b => by rw [mem_range] at *; /-> c : ℕ;  a : c < N;  b : ¬c < N - k  ⊢ f c = 0 -/ exact h c a (by omega))]
  --> ⊢ ∑ a ∈ range N with k ≤ a, f (a - k) = ∑ x ∈ range (N - k), f x
  refine sum_nbij' (·-k) (·+k) ?_ ?_ ?_ ?_ (fun _ _ => rfl) <;> simp only [mem_filter,mem_range] <;> intros <;> omega
lemma sh2 (N m) (F : ℕ → ℕ → ℝ) (h : ∀ c k, N≤ c+k → F c k=0) : ∑ c ∈ range N, (F c 0+∑ k ∈ range (min c m), F (c-(k+1)) (k+1))=∑ c ∈ range N, ∑ k ∈ range (m+1), F c k := by
  rw [sum_comm,← sum_congr rfl fun k (_ : k ∈ range (m+1)) => sh1 N k (F · k) fun c _ => h c k,sum_comm]
  --> ⊢ … = ∑ y ∈ range N, ∑ x ∈ range (m + 1), if x ≤ y then F (y - x) x else 0
  refine sum_congr rfl fun c _ => ?_
  --> c : ℕ;  x✝ : c ∈ range N
  --> ⊢ F c 0 + ∑ k ∈ range (min c m), F (c - (k + 1)) (k + 1) = ∑ x ∈ range (m + 1), if x ≤ c then F (c - x) x else 0
  rw [sum_range_succ',← sum_filter,add_comm]; /-> ⊢ … + F c 0 = ∑ a ∈ range m with a + 1 ≤ c, F (c - (a + 1)) (a + 1) + if 0 ≤ c then F (c - 0) 0 else 0 -/ refine congrArg₂ _ (sum_congr (by ext; simp; omega) fun _ _ => rfl) (by simp)
lemma sqs (n) (y : ℕ → ℝ) : ∑ d ∈ range n, ∑ k ∈ range (n-d), mlt d 0*(y k*y (k+d))=(∑ k ∈ range n, y k)^2 := by
  rw [sq,sum_mul_sum,trs,sum_sigma',sum_sigma']
  --> ⊢ ∑ x ∈ (range n).sigma fun d => range (n - d), mlt x.fst 0 * (y x.snd * y (x.snd + x.fst)) = ∑ x ∈ (range n).sigma fun a => range (a + 1), mlt x.fst x.snd * ((y x.fst * y x.snd + y x.snd * y x.fst) / 2)
  refine sum_nbij' (fun x => ⟨x.2+x.1,x.2⟩) (fun x => ⟨x.1-x.2,x.2⟩) ?_ ?_ ?_ ?_ (fun x _ => by simp only [mlt,lt_add_iff_pos_right]; ring) <;> simp only [mem_sigma,mem_range,Sigma.forall,Sigma.mk.injEq,heq_eq_eq,and_true] <;> intros <;> omega
def LOK (h : ℕ) := (∀ c< NN, 0< LU h c 0 0) ∧ (∀ a< np h, ng h a< NN) ∧ psd (np h) fun a b => (if a=b then be h a else 0)-∑ k ∈ range (nk h), Cy h k a*Cy h k b-∑ c ∈ range NN, WW h c a*WW h c b/LU h c 0 0
lemma band {h} (O : LOK h) (x : ℕ → ℝ) (x0 : ∀ c, NN≤ c → x c=0) : ∑ c ∈ range NN, PI h c*x c^2 ≤ ∑ c ∈ range NN, ∑ d ∈ range (nx+1), mlt d 0*(Ab h c d*(x c*x (c+d)))+∑ a ∈ range (nk h), (∑ c ∈ range NN, vol (h%2) (c/nx) (c%nx)*phi h a c*x c)^2 := by
  have eL (c d) : LU h c 1 d=LU h c 0 d/LU h c 0 0 := by rw [LU]; /-> ⊢ (if 1 = 0 then Numerics.Ab h c d - if c = 0 then 0 else ∑ a ∈ range (((min c (nx - d) + 6) / 7 + 6) / 7), ∑ b ∈ range (min 7 ((min c (nx - d) + 6) / 7 - 7 * a)), ∑ e ∈ range (min 7 (min c (nx - d) - 7 * (7 * a + b))), LU h (c - (7 * (7 * a + b) + e + 1)) 1 (7 * (7 * a + b) + e + 1) * LU h (c - (7 * (7 * a + b) + e + 1)) 0 (7 * (7 * a + b) + e + 1 + d) else LU h c 0 d / LU h c 0 0) = LU h c 0 d / LU h c 0 0 -/ exact if_neg one_ne_zero
  have eU (c d) : LU h c 0 d=Ab h c d-∑ k ∈ range (min c (nx-d)), LU h (c-(k+1)) 1 (k+1)*LU h (c-(k+1)) 0 (k+1+d) := by
    rw [← sev2 c _ fun k => LU h (c-k) 1 k*LU h (c-k) 0 (k+d),LU]; exact if_pos rfl
  have eW (c a) (k : a< np h) : WW h c a=RH h c a-∑ k ∈ range (min c nx), LU h (c-(k+1)) 1 (k+1)*WW h (c-(k+1)) a := by
    rw [← sev2 c _ fun k => LU h (c-k) 1 k*WW h (c-k) a,WW]; exact if_pos k
  have D (c) (k : c ∈ range NN) := O.1 c (mem_range.1 k)
  --> D : ∀ c ∈ range NN, 0 < LU h c 0 0
  have L1 (c k) : LU h c 1 0=1 := (eL c 0).trans (div_self (D c k).ne')
  have sb {c m k : ℕ} (h : k ∈ range (min c m)) : c-(k+1)+(k+1)=c := by rw [mem_range] at h; /-> h : k < min c m -/ omega
  let z (c) := ∑ k ∈ range (nx+1), LU h c 1 k*x (c+k)
  have A : ∑ c ∈ range NN, ∑ d ∈ range (nx+1), mlt d 0*(Ab h c d*(x c*x (c+d)))=∑ c ∈ range NN, LU h c 0 0*z c^2 := by
    trans ∑ d ∈ range (nx+1), ∑ c ∈ range NN, ∑ k ∈ range (nx+1-d), mlt d 0*(LU h c 1 k*LU h c 0 (k+d)*(x (c+k)*x (c+k+d)))
    --> ⊢ … = ∑ d ∈ range (nx + 1), ∑ c ∈ range NN, ∑ k ∈ range (nx + 1 - d), mlt d 0 * (LU h c 1 k * LU h c 0 (k + d) * (x (c + k) * x (c + k + d)))
    · rw [sum_comm]; refine sum_congr rfl fun d hd => ?_
      --> d : ℕ;  hd : d ∈ range (nx + 1)
      --> ⊢ ∑ x_1 ∈ range NN, mlt d 0 * (Numerics.Ab h x_1 d * (x x_1 * x (x_1 + d))) = …
      rw [Nat.sub_add_comm (mem_range_succ_iff.1 hd),← sh2 _ _ _ fun c k e => by simp [x0 _ e]]
      --> ⊢ … = ∑ c ∈ range NN, (mlt d 0 * (LU h c 1 0 * LU h c 0 (0 + d) * (x (c + 0) * x (c + 0 + d))) + ∑ k ∈ range (min c (nx - d)), mlt d 0 * (LU h (c - (k + 1)) 1 (k + 1) * LU h (c - (k + 1)) 0 (k + 1 + d) * (x (c - (k + 1) + (k + 1)) * x (c - (k + 1) + (k + 1) + d))))
      refine sum_congr rfl fun c k => ?_
      --> c : ℕ;  k : c ∈ range NN  ⊢ mlt d 0 * (Numerics.Ab h c d * (x c * x (c + d))) = … + …
      simp +contextual only [@sb c (nx-d),L1 c k,zero_add,add_zero]; rw [← mul_sum,← sum_mul,eU c d]; /-> ⊢ … = mlt d 0 * (1 * (Numerics.Ab h c d - ∑ k ∈ range (min c (nx - d)), …) * (x c * x (c + d))) + mlt d 0 * ((∑ i ∈ range (min c (nx - d)), LU h (c - (i + 1)) 1 (i + 1) * LU h (c - (i + 1)) 0 (i + 1 + d)) * (x c * x (c + d))) -/ ring
    --> ⊢ ∑ d ∈ range (nx + 1), ∑ c ∈ range NN, ∑ k ∈ range (nx + 1 - d), mlt d 0 * (LU h c 1 k * LU h c 0 (k + d) * (x (c + k) * x (c + k + d))) = …
    rw [sum_comm]; refine sum_congr rfl fun c k => ?_
    --> c : ℕ;  k : c ∈ range NN
    --> ⊢ ∑ x_1 ∈ range (nx + 1), ∑ k ∈ range (nx + 1 - x_1), mlt x_1 0 * (LU h c 1 k * LU h c 0 (k + x_1) * (x (c + k) * x (c + k + x_1))) = LU h c 0 0 * z c ^ 2
    simp only [z,← sqs,mul_sum]; congr! 2; have := D c k; simp only [eL,add_assoc]; /-> a✝¹ : x✝¹ ∈ range (nx + 1);  a✝ : x✝ ∈ range (nx + 1 - x✝¹);  this : 0 < LU h c 0 0  ⊢ mlt x✝¹ 0 * (LU h c 0 x✝ / LU h c 0 0 * LU h c 0 (x✝ + x✝¹) * (x (c + x✝) * x (c + (x✝ + x✝¹)))) = LU h c 0 0 * (mlt x✝¹ 0 * (LU h c 0 x✝ / LU h c 0 0 * x (c + x✝) * (LU h c 0 (x✝ + x✝¹) / LU h c 0 0 * x (c + (x✝ + x✝¹))))) -/ field_simp
  have B (a) (ha : a ∈ range (np h)) : ∑ c ∈ range NN, WW h c a*z c=∑ c ∈ range NN, RH h c a*x c := by
    simp only [z,mul_sum]; rw [← sh2 _ _ _ fun c k e => by simp [x0 _ e]]
    --> ⊢ ∑ c ∈ range NN, (WW h c a * (LU h c 1 0 * x (c + 0)) + ∑ k ∈ range (min c nx), WW h (c - (k + 1)) a * (LU h (c - (k + 1)) 1 (k + 1) * x (c - (k + 1) + (k + 1)))) = ∑ c ∈ range NN, RH h c a * x c
    refine sum_congr rfl fun c k => ?_
    --> c : ℕ;  k : c ∈ range NN  ⊢ WW h c a * (LU h c 1 0 * x (c + 0)) + … = RH h c a * x c
    simp +contextual only [@sb c nx,L1 c k,add_zero,← mul_assoc,mul_comm (WW h _ a) (LU _ _ _ _)]; rw [← sum_mul,eW c a (mem_range.1 ha)]; /-> ⊢ (RH h c a - ∑ k ∈ range (min c nx), LU h (c - (k + 1)) 1 (k + 1) * WW h (c - (k + 1)) a) * 1 * x c + (∑ i ∈ range (min c nx), LU h (c - (i + 1)) 1 (i + 1) * WW h (c - (i + 1)) a) * x c = RH h c a * x c -/ ring
  let t (a) := x (ng h a)
  let y (k) := ∑ a ∈ range (np h), Cy h k a*t a
  let w (c) := ∑ a ∈ range (np h), WW h c a*t a
  let f (a) := ∑ c ∈ range NN, vol (h%2) (c/nx) (c%nx)*phi h a c*x c
  have N (a) (k : a ∈ range (np h)) := O.2.1 a (mem_range.1 k)
  --> N : ∀ a ∈ range (np h), ng h a < NN
  have C : ∑ c ∈ range NN, PI h c*x c^2=∑ a ∈ range (np h), be h a*t a^2 := by
    simp only [PI,sum_mul]; rw [sum_comm]; /-> ⊢ ∑ y ∈ range (np h), ∑ x_1 ∈ range NN, pin h x_1 y * x x_1 ^ 2 = ∑ a ∈ range (np h), be h a * t a ^ 2 -/ exact sum_congr rfl fun a k => by simp [pin,N a k,t]
  have E : ∑ c ∈ range NN, w c*z c=∑ k ∈ range (nk h), y k*f k-∑ a ∈ range (np h), be h a*t a^2 := by
    simp only [w,y,sum_mul,sum_comm (t:=range (np h)),← sum_sub_distrib]; refine sum_congr rfl fun a k => ?_
    --> a : ℕ;  k : a ∈ range (np h)
    --> ⊢ ∑ x ∈ range NN, WW h x a * t a * z x = ∑ x ∈ range (nk h), Cy h x a * t a * f x - be h a * t a ^ 2
    simp only [mul_right_comm _ (t a),← sum_mul,B a k,RH,sub_mul,sum_sub_distrib]
    --> ⊢ (∑ x_1 ∈ range NN, (vol (h % 2) (x_1 / nx) (x_1 % nx) * ∑ a_1 ∈ range (nk h), phi h a_1 x_1 * Cy h a_1 a) * x x_1) * t a - (∑ x_1 ∈ range NN, pin h x_1 a * x x_1) * t a = (∑ i ∈ range (nk h), Cy h i a * f i) * t a - be h a * t a ^ 2
    refine congrArg₂ _ ?_ (by simp [pin,N a k,t]; /-> ⊢ be h a * x (ng h a) * x (ng h a) = be h a * x (ng h a) ^ 2 -/ ring)
    --> ⊢ (∑ x_1 ∈ range NN, (vol (h % 2) (x_1 / nx) (x_1 % nx) * ∑ a_1 ∈ range (nk h), phi h a_1 x_1 * Cy h a_1 a) * x x_1) * t a = (∑ i ∈ range (nk h), Cy h i a * f i) * t a
    simp only [f,mul_sum,sum_mul]; rw [sum_comm]; congr! 2; /-> a✝¹ : x✝¹ ∈ range (nk h);  a✝ : x✝ ∈ range NN  ⊢ vol (h % 2) (x✝ / nx) (x✝ % nx) * (phi h x✝¹ x✝ * Cy h x✝¹ a) * x x✝ * t a = Cy h x✝¹ a * (vol (h % 2) (x✝ / nx) (x✝ % nx) * phi h x✝¹ x✝ * x x✝) * t a -/ ring
  have P : 0≤∑ a ∈ range (np h), be h a*t a^2-∑ k ∈ range (nk h), y k^2-∑ c ∈ range NN, w c^2/LU h c 0 0 := by
    refine (O.2.2 t).trans_eq ?_
    --> ⊢ ∑ i ∈ range (np h), ∑ j ∈ range (np h), t i * (fun a b => (if a = b then be h a else 0) - ∑ k ∈ range (nk h), Cy h k a * Cy h k b - ∑ c ∈ range NN, WW h c a * WW h c b / LU h c 0 0) i j * t j = …
    simp only [mul_sub,sub_mul,sum_sub_distrib]
    --> ⊢ ∑ x ∈ range (np h), ∑ x_1 ∈ range (np h), (t x * if x = x_1 then be h x else 0) * t x_1 - ∑ x ∈ range (np h), ∑ x_1 ∈ range (np h), (t x * ∑ k ∈ range (nk h), Cy h k x * Cy h k x_1) * t x_1 - ∑ x ∈ range (np h), ∑ x_1 ∈ range (np h), (t x * ∑ c ∈ range NN, WW h c x * WW h c x_1 / LU h c 0 0) * t x_1 = …
    refine congrArg₂ _ (congrArg₂ _ (sum_congr rfl fun a k => by simp [mem_range.1 k]; ring) ?_) ?_ <;>
    (simp only [y,w,sq,sum_mul_sum]; simp only [mul_sum,sum_mul,sum_div]; rw [sum_comm_cycle]; congr! 3; ring)
  have F := sum_le_sum (s:=range (nk h)) fun k _ => show 2*(y k*f k)≤ y k^2+f k^2 by linarith [sq_nonneg (y k-f k)]
  --> F : ∑ i ∈ range (nk h), 2 * (y i * f i) ≤ ∑ i ∈ range (nk h), (y i ^ 2 + f i ^ 2)
  have G := sum_le_sum (s:=range NN) fun c k => show -2*(w c*z c)≤ LU h c 0 0*z c^2+w c^2/LU h c 0 0 by
    have := D c k; field_simp; /-> this : 0 < LU h c 0 0  ⊢ -(2 * w c * z c * LU h c 0 0) ≤ z c ^ 2 * LU h c 0 0 ^ 2 + w c ^ 2 -/ linarith [sq_nonneg (LU h c 0 0*z c+w c)]
  --> G : ∑ i ∈ range NN, -2 * (w i * z i) ≤ ∑ i ∈ range NN, (LU h i 0 0 * z i ^ 2 + w i ^ 2 / LU h i 0 0)
  simp only [sum_add_distrib,← mul_sum] at F G
  --> F : 2 * ∑ i ∈ range (nk h), y i * f i ≤ ∑ x ∈ range (nk h), y x ^ 2 + ∑ x ∈ range (nk h), f x ^ 2
  --> G : -2 * ∑ i ∈ range NN, w i * z i ≤ ∑ x ∈ range NN, LU h x 0 0 * z x ^ 2 + ∑ x ∈ range NN, w x ^ 2 / LU h x 0 0
  rw [A,C]; change _ ≤ _+∑ k ∈ _, f k^2; /-> ⊢ ∑ a ∈ range (np h), be h a * t a ^ 2 ≤ ∑ c ∈ range NN, LU h c 0 0 * z c ^ 2 + ∑ k ∈ range (nk h), f k ^ 2 -/ linarith
def QQ (p : ℕ) (m d : ℕ → ℕ → ℝ) := ∑ j ∈ range nz, ∑ i ∈ range nx, (dv p j i*m j i^2+ce p j i*d j i+cx p j i*(m j i-m j (i+1))^2+cz p j i*(m j i-m (j+1) i)^2)
lemma dm {j i : ℕ} (h : i< nx) : (j*nx+i)/nx=j ∧ (j*nx+i)%nx=i := by
  rw [mul_comm,Nat.mul_add_div (by omega)]; /-> ⊢ j + i / nx = j ∧ (nx * j + i) % nx = i -/ simp [Nat.div_eq_of_lt h,Nat.mod_eq_of_lt h]
lemma flat2 (f : ℕ → ℝ) : ∑ c ∈ range NN, f c=∑ j ∈ range nz, ∑ i ∈ range nx, f (j*nx+i) := by
  rw [← flat]; /-> ⊢ ∑ c ∈ range NN, f c = ∑ c ∈ range (nz * nx), f (c / nx * nx + c % nx) -/ simp only [Nat.div_add_mod',NN]
lemma disc {h} (O : LOK h) (n1 : 1< nx) (m : ℕ → ℕ → ℝ) : 0≤ QQ (h%2) m (fun j i => (h/2:ℕ)^2*m j i^2)+∑ a ∈ range (nk h), (∑ c ∈ range NN, vol (h%2) (c/nx) (c%nx)*phi h a c*m (c/nx) (c%nx))^2 := by
  let x (c) := if c< NN then m (c/nx) (c%nx) else 0
  have x0 (c) (k : NN≤ c) : x c=0 := if_neg (by omega)
  have x1 (c) (k : c ∈ range NN) : x c=m (c/nx) (c%nx) := if_pos (mem_range.1 k)
  have x2 {j i} (a : j< nz) (b : i< nx) : x (j*nx+i)=m j i := by rw [x1 _ (mem_range.2 (by unfold NN; nlinarith)),(dm b).1,(dm b).2]
  have B := band O x x0
  --> B : ∑ c ∈ range NN, PI h c * x c ^ 2 ≤ ∑ c ∈ range NN, ∑ d ∈ range (nx + 1), mlt d 0 * (Numerics.Ab h c d * (x c * x (c + d))) + ∑ a ∈ range (nk h), (∑ c ∈ range NN, vol (h % 2) (c / nx) (c % nx) * phi h a c * x c) ^ 2
  have a (c) : ∑ d ∈ range (nx+1), mlt d 0*(Ab h c d*(x c*x (c+d)))=Ab h c 0*x c^2-2*CX (h%2) c*x c*x (c+1)-2*CZ (h%2) c*x c*x (c+nx) := by
    rw [sum_range_succ,sum_eq_add_of_mem 0 1 (by simp; omega) (by simpa) (by simp) fun d k l => by simp [Numerics.Ab,l.1,l.2,(mem_range.1 k).ne]]
    --> ⊢ mlt 0 0 * (Numerics.Ab h c 0 * (x c * x (c + 0))) + mlt 1 0 * (Numerics.Ab h c 1 * (x c * x (c + 1))) + mlt nx 0 * (Numerics.Ab h c nx * (x c * x (c + nx))) = …
    generalize Ab h c 0=A
    --> A : ℝ
    --> ⊢ mlt 0 0 * (A * (x c * x (c + 0))) + … + … = A * x c ^ 2 - 2 * CX (h % 2) c * x c * x (c + 1) - 2 * CZ (h % 2) c * x c * x (c + nx)
    simp [Numerics.Ab,mlt,n1.ne',show nx≠0 by omega,show 0< nx by omega]; /-> ⊢ A * (x c * x c) + -(2 * (CX (h % 2) c * (x c * x (c + 1)))) + -(2 * (CZ (h % 2) c * (x c * x (c + nx)))) = … -/ ring
  have s (C : ℕ → ℝ) (k) : ∑ c ∈ range NN, (if k≤ c then C (c-k) else 0)*x c^2=∑ c ∈ range NN, C c*x (c+k)^2 := by
    rw [← sh1 NN k (fun c => C c*x (c+k)^2) fun c _ e => by simp [x0 _ e]]; congr! 1; /-> a✝ : x✝ ∈ range NN  ⊢ (if k ≤ x✝ then C (x✝ - k) else 0) * x x✝ ^ 2 = if k ≤ x✝ then C (x✝ - k) * x (x✝ - k + k) ^ 2 else 0 -/ split_ifs with e <;> simp [e]
  have q : QQ (h%2) m (fun j i => (h/2:ℕ)^2*m j i^2)=∑ c ∈ range NN, ((∑ d ∈ range (nx+1), mlt d 0*(Ab h c d*(x c*x (c+d))))-PI h c*x c^2+(CX (h%2) c*x (c+1)^2-(if 1≤ c then CX (h%2) (c-1) else 0)*x c^2)+(CZ (h%2) c*x (c+nx)^2-(if nx≤ c then CZ (h%2) (c-nx) else 0)*x c^2)) := by
    rw [flat2]; refine sum_congr rfl fun j hj => sum_congr rfl fun i hi => ?_
    --> j : ℕ;  hj : j ∈ range nz;  i : ℕ;  hi : i ∈ range nx  ⊢ (long)
    rw [mem_range] at hj hi
    --> hj : j < nz;  hi : i < nx  ⊢ (long)
    have u : cx (h%2) j i*(m j i-m j (i+1))^2=cx (h%2) j i*(m j i-x (j*nx+i+1))^2 := by
      unfold cx; split_ifs with e; rw [add_assoc,x2 hj e]; /-> e : ¬i + 1 < nx  ⊢ 0 * (m j i - m j (i + 1)) ^ 2 = 0 * (m j i - x (j * nx + i + 1)) ^ 2 -/ simp
    have v : cz (h%2) j i*(m j i-m (j+1) i)^2=cz (h%2) j i*(m j i-x (j*nx+i+nx))^2 := by
      unfold cz; split_ifs with e; rw [← x2 e hi]; ring_nf; /-> e : ¬j + 1 < nz  ⊢ 0 * (m j i - m (j + 1) i) ^ 2 = 0 * (m j i - x (j * nx + i + nx)) ^ 2 -/ simp
    rw [a,u,v]; simp only [Numerics.Ab,if_true,CX,CZ,dm hi,x2 hj hi]; ring
  simp +contextual only [← x1]
  --> ⊢ 0 ≤ … + ∑ x_1 ∈ range (nk h), (∑ x_2 ∈ range NN, vol (h % 2) (x_2 / nx) (x_2 % nx) * phi h x_1 x_2 * x x_2) ^ 2
  rw [q]; simp only [sum_add_distrib,sum_sub_distrib,s]; /-> ⊢ 0 ≤ ∑ x_1 ∈ range NN, ∑ d ∈ range (nx + 1), mlt d 0 * (Numerics.Ab h x_1 d * (x x_1 * x (x_1 + d))) - ∑ x_1 ∈ range NN, PI h x_1 * x x_1 ^ 2 + (∑ x_1 ∈ range NN, CX (h % 2) x_1 * x (x_1 + 1) ^ 2 - ∑ x_1 ∈ range NN, CX (h % 2) x_1 * x (x_1 + 1) ^ 2) + (∑ x_1 ∈ range NN, CZ (h % 2) x_1 * x (x_1 + nx) ^ 2 - ∑ x_1 ∈ range NN, CZ (h % 2) x_1 * x (x_1 + nx) ^ 2) + … -/ linarith
lemma chain (n) (a w m R : ℕ → ℝ) (h : ∀ i< n, 0< a i) : ∑ i ∈ range n, (if i+1< n then w (i+1)^2*ser (a i) (a (i+1)) else 0)*(m i-m (i+1))^2≤∑ i ∈ range n, a i*(w i^2*(R i-m i)^2+w (i+1)^2*(R (i+1)-m i)^2) := by
  rcases n with _|n; /-> h : ∀ i < 0, 0 < a i  ⊢ ∑ i ∈ range 0, (if i + 1 < 0 then … else 0) * (m i - m (i + 1)) ^ 2 ≤ ∑ i ∈ range 0, … -/ simp
  --> h : ∀ i < n + 1, 0 < a i
  --> ⊢ ∑ i ∈ range (n + 1), (if i + 1 < n + 1 then … else 0) * (m i - m (i + 1)) ^ 2 ≤ ∑ i ∈ range (n + 1), …
  simp only [mul_add,sum_add_distrib]
  --> ⊢ … ≤ ∑ x ∈ range (n + 1), a x * (w x ^ 2 * (R x - m x) ^ 2) + ∑ x ∈ range (n + 1), a x * (w (x + 1) ^ 2 * (R (x + 1) - m x) ^ 2)
  rw [sum_range_succ,sum_range_succ',sum_range_succ,if_neg (lt_irrefl _),zero_mul,add_add_add_comm,← sum_add_distrib]
  --> ⊢ ∑ x ∈ range n, (if x + 1 < n + 1 then w (x + 1) ^ 2 * ser (a x) (a (x + 1)) else 0) * (m x - m (x + 1)) ^ 2 + 0 ≤ ∑ x ∈ range n, (a (x + 1) * (w (x + 1) ^ 2 * (R (x + 1) - m (x + 1)) ^ 2) + …) + (a 0 * (w 0 ^ 2 * (R 0 - m 0) ^ 2) + a n * (w (n + 1) ^ 2 * (R (n + 1) - m n) ^ 2))
  refine add_le_add (sum_le_sum fun i k => ?_) (by have := h 0 (by omega); have := h n (by omega); /-> this✝ : 0 < a 0;  this : 0 < a n  ⊢ 0 ≤ a 0 * (w 0 ^ 2 * (R 0 - m 0) ^ 2) + a n * (w (n + 1) ^ 2 * (R (n + 1) - m n) ^ 2) -/ positivity)
  --> i : ℕ;  k : i ∈ range n
  --> ⊢ (if i + 1 < n + 1 then w (i + 1) ^ 2 * ser (a i) (a (i + 1)) else 0) * (m i - m (i + 1)) ^ 2 ≤ a (i + 1) * (w (i + 1) ^ 2 * (R (i + 1) - m (i + 1)) ^ 2) + a i * (w (i + 1) ^ 2 * (R (i + 1) - m i) ^ 2)
  rw [mem_range] at k; have := h i (by omega); have := h (i+1) (by omega)
  --> k : i < n;  this✝ : 0 < a i;  this : 0 < a (i + 1)
  rw [if_pos (by omega),ser,← sub_nonneg]
  --> ⊢ 0 ≤ … - w (i + 1) ^ 2 * (a i * a (i + 1) / (a i + a (i + 1))) * (m i - m (i + 1)) ^ 2
  exact le_of_le_of_eq (b:=(w (i+1)*(a i*(R (i+1)-m i)+a (i+1)*(R (i+1)-m (i+1))))^2/(a i+a (i+1))) (by positivity) (by field_simp; /-> ⊢ w (i + 1) ^ 2 * (a i * (R (i + 1) - m i) + a (i + 1) * (R (i + 1) - m (i + 1))) ^ 2 = w (i + 1) ^ 2 * ((a i + a (i + 1)) * (a (i + 1) * (R (i + 1) - m (i + 1)) ^ 2 + a i * (R (i + 1) - m i) ^ 2) - a i * a (i + 1) * (m i - m (i + 1)) ^ 2) -/ ring)
end
section
def cy (θ z r : ℝ) : Space := !₂[r*cos θ,r*sin θ,z]
@[fun_prop] lemma cyc : Continuous fun x : ℝ × ℝ × ℝ => cy x.1 x.2.1 x.2.2 := by unfold cy; /-> ⊢ Continuous fun x => !₂[x.2.2 * cos x.1, x.2.2 * sin x.1, x.2.1] -/ fun_prop
def pol (x : Space) := polarCoord (x 0,x 1)
@[fun_prop] lemma polm : Measurable pol := by
  unfold pol; simp only [polarCoord_apply,Complex.equivRealProd_symm_apply]; /-> ⊢ Measurable fun x => (√(x.ofLp 0 ^ 2 + x.ofLp 1 ^ 2), (↑(x.ofLp 0) + ↑(x.ofLp 1) * Complex.I).arg) -/ exact Measurable.prodMk (by fun_prop) (Complex.measurable_arg.comp (by fun_prop))
lemma pol0 (x) : 0≤(pol x).1 := sqrt_nonneg _
lemma pol2 (x) : (pol x).1^2=x 0^2+x 1^2 := sq_sqrt (by positivity)
def CS (p j i : ℕ) : Set Space := {x | x 2 ∈ Set.Ioc (gz p j) (gz p (j+1)) ∧ (pol x).1 ∈ Set.Ioc (gr p i) (gr p (i+1))}
lemma CSm (p j i) : MeasurableSet (CS p j i) := (measurableSet_Ioc.preimage (f:=fun x : Space => x 2) (by fun_prop)).inter (measurableSet_Ioc.preimage polm.fst)
def ind (p j i : ℕ) : Space → ℝ := (CS p j i).indicator 1
local notation "JT" => J 1 0 (-π) π
lemma WT : WK 1 0 (-π) π := ⟨by linarith [pi_pos],by simp,by simp [Ms,pi_pos]⟩
lemma cellI {p j i} (O : COK p j i) {F : Space → ℝ} (h : Continuous F) {e : ℝ → ℝ} (k : Continuous e) (b : ∀ x, |e x|≤1) :
    HI (fun x => ind p j i x*(e (pol x).2*F x)) (JT fun θ => e θ*CI p j i fun z r => F (cy θ z r)) := by
  have I : Integrable fun x => ind p j i x*(e (pol x).2*F x) := by
    have : IntegrableOn F (CS p j i) := by
      refine (h.continuousOn.integrableOn_compact (isCompact_closedBall 0 (√(gr p (i+1)^2+(gz p j^2+gz p (j+1)^2))))).mono_set ?_
      --> ⊢ CS p j i ⊆ Metric.closedBall 0 √(gr p (i + 1) ^ 2 + (gz p j ^ 2 + gz p (j + 1) ^ 2))
      rintro x ⟨⟨a,b⟩,c,d⟩; rw [mem_closedBall_zero_iff]; apply le_sqrt_of_sq_le; rw [nsq,← pol2]
      --> x : Space;  a : gz p j < x.ofLp 2;  b : x.ofLp 2 ≤ gz p (j + 1);  c : gr p i < (pol x).1
      --> d : (pol x).1 ≤ gr p (i + 1)
      --> ⊢ (pol x).1 ^ 2 + x.ofLp 2 ^ 2 ≤ gr p (i + 1) ^ 2 + (gz p j ^ 2 + gz p (j + 1) ^ 2)
      refine add_le_add (by nlinarith [pol0 x]) (by rcases le_total 0 (x 2) with h|h <;> nlinarith)
    refine ((this.integrable_indicator (CSm _ _ _)).bdd_mul (k.measurable.comp polm.snd).aestronglyMeasurable (.of_forall fun x => b _)).congr (.of_forall fun x => ?_)
    --> x : Space  ⊢ (fun x => (e ∘ fun a => (pol a).2) x * (CS p j i).indicator F x) x = … x
    by_cases m : x ∈ CS p j i <;> simp [ind,m]
  have m : MeasurePreserving fun y : ℝ × ℝ × ℝ => (!₂[y.2.1,y.2.2,y.1] : Space) := by
    have := (PiLp.volume_preserving_toLp (Fin 3)).comp ((volume_preserving_piFinSuccAbove (fun _ : Fin 3 => ℝ) 2).symm.comp ((MeasurePreserving.id volume).prod (volume_preserving_finTwoArrow ℝ).symm))
    --> this : MeasurePreserving (WithLp.toLp 2 ∘ ⇑(MeasurableEquiv.piFinSuccAbove (fun x => ℝ) 2).symm ∘ Prod.map id ⇑MeasurableEquiv.finTwoArrow.symm) (volume.prod volume) volume
    convert this using 1
    --> ⊢ (fun y => !₂[y.2.1, y.2.2, y.1]) = WithLp.toLp 2 ∘ ⇑(MeasurableEquiv.piFinSuccAbove (fun x => ℝ) 2).symm ∘ Prod.map id ⇑MeasurableEquiv.finTwoArrow.symm
    all_goals first | rfl | (ext y k; fin_cases k <;> rfl)
  have H := (hi I).mp m
  --> H : HI (fun y => ind p j i !₂[y.2.1, y.2.2, y.1] * (e (pol !₂[y.2.1, y.2.2, y.1]).2 * F !₂[y.2.1, y.2.2, y.1])) (∫ (x : Space), ind p j i x * (e (pol x).2 * F x))
  refine ⟨I,?_⟩
  --> ⊢ ∫ (x : Space), … x = JT …
  rw [← H.2]; refine (integral_prod _ H.1).trans ?_
  --> ⊢ ∫ (x : ℝ) (y : ℝ × ℝ), ind p j i !₂[(x, y).2.1, (x, y).2.2, (x, y).1] * (e (pol !₂[(x, y).2.1, (x, y).2.2, (x, y).1]).2 * F !₂[(x, y).2.1, (x, y).2.2, (x, y).1]) = …
  simp only [CI,← Jm]; rw [Jw (by fun_prop),J,intervalIntegral.integral_of_le O.z.le,← integral_indicator measurableSet_Ioc]
  --> ⊢ ∫ (x : ℝ) (y : ℝ × ℝ), ind p j i !₂[y.1, y.2, x] * (e (pol !₂[y.1, y.2, x]).2 * F !₂[y.1, y.2, x]) = ∫ (x : ℝ), (Set.Ioc (gz p j) (gz p (j + 1))).indicator (fun x => (1 + 0 * x) * JT fun x_1 => J 0 1 (gr p i) (gr p (i + 1)) fun x_2 => e x_1 * F (cy x_1 x x_2)) x ∂volume
  congr 1; ext z
  --> z : ℝ
  --> ⊢ ∫ (y : ℝ × ℝ), ind p j i !₂[y.1, y.2, z] * (e (pol !₂[y.1, y.2, z]).2 * F !₂[y.1, y.2, z]) = … … z
  by_cases a : z ∈ Set.Ioc (gz p j) (gz p (j+1))
  swap; /-> a : z ∉ Set.Ioc (gz p j) (gz p (j + 1)) -/ simp [ind,CS,a,-Set.mem_Ioc]
  --> a : z ∈ Set.Ioc (gz p j) (gz p (j + 1))
  rw [Set.indicator_of_mem a,Jw (by fun_prop),← integral_comp_polarCoord_symm]
  --> ⊢ ∫ (p_1 : ℝ × ℝ) in polarCoord.target, p_1.1 • (ind p j i !₂[(↑polarCoord.symm p_1).1, (↑polarCoord.symm p_1).2, z] * (e (pol !₂[(↑polarCoord.symm p_1).1, (↑polarCoord.symm p_1).2, z]).2 * F !₂[(↑polarCoord.symm p_1).1, (↑polarCoord.symm p_1).2, z])) = (1 + 0 * z) * J 0 1 (gr p i) (gr p (i + 1)) fun y => JT fun x => e x * F (cy x z y)
  trans ∫ y in Set.Ioc (gr p i) (gr p (i+1)) ×ˢ Set.Ioo (-π) π, y.1*(e y.2*F (cy y.2 z y.1))
  --> ⊢ … = ∫ (y : ℝ × ℝ) in Set.Ioc (gr p i) (gr p (i + 1)) ×ˢ Set.Ioo (-π) π, y.1 * (e y.2 * F (cy y.2 z y.1))
  · rw [← integral_indicator polarCoord.open_target.measurableSet,← integral_indicator (measurableSet_Ioc.prod measurableSet_Ioo)]
    --> ⊢ ∫ (x : ℝ × ℝ), polarCoord.target.indicator (fun p_1 => …) x ∂volume = ∫ (x : ℝ × ℝ), (Set.Ioc (gr p i) (gr p (i + 1)) ×ˢ Set.Ioo (-π) π).indicator (fun y => y.1 * (e y.2 * F (cy y.2 z y.1))) x ∂volume
    congr 1; ext y
    --> y : ℝ × ℝ  ⊢ polarCoord.target.indicator … y = … … y
    by_cases t : y ∈ polarCoord.target
    --> t : y ∈ polarCoord.target
    · have e : pol (cy y.2 z y.1)=y := polarCoord.right_inv t
      --> ⊢ polarCoord.target.indicator (fun p_1 => p_1.1 • (… * (e✝ … * …))) y = … (fun y => y.1 * (e✝ y.2 * F (cy y.2 z y.1))) y
      rw [Set.indicator_of_mem t]; change y.1*(ind p j i (cy y.2 z y.1)*(_*F (cy y.2 z y.1)))=_
      --> ⊢ y.1 * (ind p j i (cy y.2 z y.1) * (e✝ (pol !₂[(↑polarCoord.symm y).1, (↑polarCoord.symm y).2, z]).2 * F (cy y.2 z y.1))) = …
      erw [e]
      --> ⊢ y.1 * (ind p j i (cy y.2 z y.1) * (e✝ y.2 * F (cy y.2 z y.1))) = …
      by_cases r : y.1 ∈ Set.Ioc (gr p i) (gr p (i+1))
      --> r : y.1 ∈ Set.Ioc (gr p i) (gr p (i + 1))
      · rw [Set.indicator_of_mem (show y ∈ _ ×ˢ _ from ⟨r,t.2⟩),ind,Set.indicator_of_mem (show _ ∈ CS p j i from ⟨a,by rwa [e]⟩)]; /-> ⊢ y.1 * (1 (cy y.2 z y.1) * (e✝ y.2 * F (cy y.2 z y.1))) = y.1 * (e✝ y.2 * F (cy y.2 z y.1)) -/ simp
      --> r : y.1 ∉ Set.Ioc (gr p i) (gr p (i + 1))
      · simp [ind,CS,e,r,-Set.mem_Ioc]
    --> t : y ∉ polarCoord.target
    · rw [Set.indicator_of_notMem t,Set.indicator_of_notMem]; /-> ⊢ y ∉ Set.Ioc (gr p i) (gr p (i + 1)) ×ˢ Set.Ioo (-π) π -/ exact fun h => t ⟨O.r0.trans_lt h.1.1,h.2⟩
  --> ⊢ ∫ (y : ℝ × ℝ) in Set.Ioc (gr p i) (gr p (i + 1)) ×ˢ Set.Ioo (-π) π, y.1 * (e y.2 * F (cy y.2 z y.1)) = …
  refine (setIntegral_prod _ ((ContinuousOn.integrableOn_compact (isCompact_Icc.prod isCompact_Icc) (Continuous.continuousOn (by fun_prop))).mono_set (Set.prod_mono Set.Ioc_subset_Icc_self Set.Ioo_subset_Icc_self))).trans ?_
  --> ⊢ ∫ (x : ℝ) in Set.Ioc (gr p i) (gr p (i + 1)), ∫ (y : ℝ) in Set.Ioo (-π) π, (x, y).1 * (e (x, y).2 * F (cy (x, y).2 z (x, y).1)) = …
  simp [J,intervalIntegral.integral_of_le O.r.le,intervalIntegral.integral_of_le WT.l.le,integral_const_mul,integral_Ioc_eq_integral_Ioo]
def tg (n : ℤ) (b : Bool) (θ : ℝ) := if b then cos (n*θ) else sin (n*θ)
@[fun_prop] lemma tgc (n b) : Continuous (tg n b) := by unfold tg; /-> ⊢ Continuous fun θ => if b = true then cos (↑n * θ) else sin (↑n * θ) -/ split_ifs <;> fun_prop
lemma tgb (n b x) : |tg n b x|≤1 := by unfold tg; split_ifs; /-> h✝ : b = true  ⊢ |cos (↑n * x)| ≤ 1 -/ exacts [abs_cos_le_one _,abs_sin_le_one _]
def fc (n b) (f : ℝ → ℝ) := JT fun θ => tg n b θ*f θ
lemma pars {f} (h : Continuous f) : HasSum (fun n => fc n true f^2+fc n false f^2) (2*π*JT fun θ => f θ^2) := by
  have c : Continuous fun x => (f x:ℂ) := by fun_prop
  have := (hasSum_sq_fourierCoeffOn WT.l ((memLp_two_iff_integrable_sq_norm c.aestronglyMeasurable).2 (Continuous.integrableOn_Ioc (by fun_prop)))).mul_left ((2*π)^2)
  --> this : HasSum (fun i => (2 * π) ^ 2 * ‖fourierCoeffOn ⋯ (fun x => ↑(f x)) i‖ ^ 2) ((2 * π) ^ 2 * (π - -π)⁻¹ • ∫ (x : ℝ) in -π..π, ‖↑(f x)‖ ^ 2)
  have e (n) : fourierCoeffOn WT.l (fun x => (f x:ℂ)) n=(1/(2*π):ℝ) • ((fc n true f:ℂ)-fc n false f*Complex.I) := by
    rw [fourierCoeffOn_eq_integral]; congr 1; /-> ⊢ 1 / (π - -π) = 1 / (2 * π) -/ ring
    --> ⊢ ∫ (x : ℝ) in -π..π, (fourier (-n)) ↑x • ↑(f x) = ↑(fc n true f) - ↑(fc n false f) * Complex.I
    simp only [fc,J,← intervalIntegral.integral_ofReal,← intervalIntegral.integral_mul_const]
    --> ⊢ … = (∫ (x : ℝ) in -π..π, ↑((1 + 0 * x) * (tg n true x * f x))) - ∫ (x : ℝ) in -π..π, ↑((1 + 0 * x) * (tg n false x * f x)) * Complex.I
    rw [← intervalIntegral.integral_sub (Continuous.intervalIntegrable (by fun_prop) _ _) (Continuous.intervalIntegrable (by fun_prop) _ _)]
    --> ⊢ … = ∫ (x : ℝ) in -π..π, … - …
    congr 1; ext x; rw [fourier_coe_apply]
    --> x : ℝ  ⊢ Complex.exp (2 * ↑π * Complex.I * ↑(-n) * ↑x / ↑(π - -π)) • ↑(f x) = …
    rw [show 2*π*Complex.I*(-n:ℤ)*x/(π- -π:ℝ)= -(n*x)*Complex.I by have := Complex.ofReal_ne_zero.2 pi_ne_zero; rw [sub_neg_eq_add,← two_mul]; push_cast; field_simp,Complex.exp_mul_I]
    --> ⊢ (Complex.cos (-(↑n * ↑x)) + Complex.sin (-(↑n * ↑x)) * Complex.I) • ↑(f x) = …
    simp [tg]; /-> ⊢ (Complex.cos (↑n * ↑x) + -(Complex.sin (↑n * ↑x) * Complex.I)) * ↑(f x) = Complex.cos (↑n * ↑x) * ↑(f x) - Complex.sin (↑n * ↑x) * ↑(f x) * Complex.I -/ ring
  convert! this using 1
  --> ⊢ … = fun i => (2 * π) ^ 2 * ‖fourierCoeffOn ⋯ (fun x => ↑(f x)) i‖ ^ 2
  · ext n; rw [e,norm_smul,mul_pow ‖_‖,Complex.sq_norm,norm_eq_abs,sq_abs]; simp [Complex.normSq_apply]; /-> n : ℤ  ⊢ fc n true f ^ 2 + fc n false f ^ 2 = (2 * π) ^ 2 * ((π⁻¹ * 2⁻¹) ^ 2 * (fc n true f * fc n true f + fc n false f * fc n false f)) -/ field_simp
  --> ⊢ (2 * π * JT fun θ => f θ ^ 2) = (2 * π) ^ 2 * (π - -π)⁻¹ • ∫ (x : ℝ) in -π..π, ‖↑(f x)‖ ^ 2
  · simp [J]; field_simp; /-> ⊢ (∫ (x : ℝ) in -π..π, f x ^ 2) * (1 + 1) = 2 * ∫ (x : ℝ) in -π..π, f x ^ 2 -/ ring
lemma fcd {f g} (h : Continuous f) (k : Continuous g) (d : ∀ x, HasDerivAt f (g x) x) (e : f (-π)=f π) (n) : fc n true g=n*fc n false f ∧ fc n false g= -n*fc n true f := by
  have l (x : ℝ) := (hasDerivAt_id' x).const_mul (n:ℝ)
  --> l : ∀ (x : ℝ), HasDerivAt (fun y => ↑n * y) (↑n * 1) x
  have a : JT (fun x => tg n true x*g x-n*(tg n false x*f x))=_ := Jf (by fun_prop) fun x => ((l x).cos.fun_mul (d x)).congr_deriv (by simp [tg]; /-> x : ℝ  ⊢ -(sin (↑n * x) * ↑n * f x) + cos (↑n * x) * g x = cos (↑n * x) * g x - ↑n * (sin (↑n * x) * f x) -/ ring)
  --> a : (JT fun x => tg n true x * g x - ↑n * (tg n false x * f x)) = cos (↑n * π) * f π - cos (↑n * -π) * f (-π)
  have b : JT (fun x => tg n false x*g x+n*(tg n true x*f x))=_ := Jf (by fun_prop) fun x => ((l x).sin.fun_mul (d x)).congr_deriv (by simp [tg]; /-> x : ℝ  ⊢ cos (↑n * x) * ↑n * f x + sin (↑n * x) * g x = sin (↑n * x) * g x + ↑n * (cos (↑n * x) * f x) -/ ring)
  --> b : (JT fun x => tg n false x * g x + ↑n * (tg n true x * f x)) = sin (↑n * π) * f π - sin (↑n * -π) * f (-π)
  jlin at a; jlin at b; simp [e] at a b; unfold fc; /-> a : ((JT fun x => tg n true x * g x) - ↑n * JT fun x => tg n false x * f x) = 0;  b : ((JT fun x => tg n false x * g x) + ↑n * JT fun x => tg n true x * f x) = 0  ⊢ ((JT fun θ => tg n true θ * g θ) = ↑n * JT fun θ => tg n false θ * f θ) ∧ (JT fun θ => tg n false θ * g θ) = -↑n * JT fun θ => tg n true θ * f θ -/ constructor <;> linarith
lemma Jsum {p q a b} {ι} (s : Finset ι) {f : ι → ℝ → ℝ} (h : ∀ i, Continuous (f i)) : J p q a b (fun x => ∑ i ∈ s, f i x)=∑ i ∈ s, J p q a b (f i) := by
  simp only [J,mul_sum]; /-> ⊢ ∫ (x : ℝ) in a..b, ∑ i ∈ s, (p + q * x) * f i x = ∑ i ∈ s, ∫ (x : ℝ) in a..b, (p + q * x) * f i x -/ exact intervalIntegral.integral_finset_sum fun i _ => Continuous.intervalIntegrable (by fun_prop) _ _
structure SOK (p : ℕ) : Prop where
  p2 : p<2
  n1 : 1< nx
  c : ∀ j< nz, ∀ i< nx, COK p j i
  l : ∀ h<6, LOK h
  k0 : nk (4+p)=0
  kx : 0≤ kx p
  kz : 0≤ kz p
  r : ∀ i< nx, gr p i< gr p (i+1)
  z : ∀ j< nz, gz p j< gz p (j+1)
def chn (p : ℕ) (n : ℤ) := 2*n.natAbs+p
lemma four {p} (O : SOK p) {m d : ℕ → ℕ → ℝ → ℝ} (h : ∀ j i, Continuous (m j i)) (k : ∀ j i, Continuous (d j i)) (D : ∀ j i x, HasDerivAt (m j i) (d j i x) x) (e : ∀ j i, m j i (-π)=m j i π) :
    0≤2*π*JT (fun θ => QQ p (m · · θ) (d · · θ^2))+∑ n ∈ ({-1,0,1} : Finset ℤ), ∑ b, ∑ a ∈ range (nk (chn p n)), (∑ c ∈ range NN, vol p (c/nx) (c%nx)*phi (chn p n) a c*fc n b (m (c/nx) (c%nx)))^2 := by
  have s (n b j i j' i') : fc n b (fun x => m j i x-m j' i' x)=fc n b (m j i)-fc n b (m j' i') := by simp (disch := fun_prop) only [fc,mul_sub,Js]
  have H : HasSum (fun n : ℤ => ∑ b, QQ p (fun j i => fc n b (m j i)) fun j i => n^2*fc n b (m j i)^2) (2*π*JT (fun θ => QQ p (m · · θ) (d · · θ^2))) := by
    simp only [Fintype.sum_bool,QQ,← sum_add_distrib]
    rw [Jsum _ (by fun_prop),mul_sum]; refine hasSum_sum fun j _ => ?_
    --> j : ℕ;  x✝ : j ∈ range nz  ⊢ (long)
    rw [Jsum _ (by fun_prop),mul_sum]; refine hasSum_sum fun i _ => ?_
    --> i : ℕ;  x✝ : i ∈ range nx  ⊢ (long)
    convert! ((((pars (h j i)).mul_left (dv p j i)).add ((pars (k j i)).mul_left (ce p j i))).add ((pars ((h j i).fun_sub (h j (i+1)))).mul_left (cx p j i))).add ((pars ((h j i).fun_sub (h (j+1) i))).mul_left (cz p j i)) using 1
    · ext n; simp only [s,fcd (h j i) (k j i) (D j i) (e j i) n]; /-> n : ℤ  ⊢ (long) -/ ring
    --> ⊢ (2 * π * JT fun θ => dv p j i * m j i θ ^ 2 + ce p j i * d j i θ ^ 2 + cx p j i * (m j i θ - m j (i + 1) θ) ^ 2 + cz p j i * (m j i θ - m (j + 1) i θ) ^ 2) = dv p j i * (2 * π * JT fun θ => m j i θ ^ 2) + ce p j i * (2 * π * JT fun θ => d j i θ ^ 2) + cx p j i * (2 * π * JT fun θ => (m j i θ - m j (i + 1) θ) ^ 2) + cz p j i * (2 * π * JT fun θ => (m j i θ - m (j + 1) i θ) ^ 2)
    · simp (disch := fun_prop) only [Ja,Jm]; ring
  have p2 := O.p2
  --> p2 : p < 2
  refine le_trans ?_ (add_le_add (sum_le_hasSum {-1,0,1} (fun n hn => sum_nonneg fun b _ => ?_) H) le_rfl)
  --> ⊢ 0 ≤ (∑ i ∈ {-1, 0, 1}, ∑ i_1, QQ p (fun j i_2 => fc i i_1 (m j i_2)) fun j i_2 => ↑i ^ 2 * fc i i_1 (m j i_2) ^ 2) + …
  · simp only [← sum_add_distrib]; refine sum_nonneg fun n hn => sum_nonneg fun b _ => ?_
    --> n : ℤ;  hn : n ∈ {-1, 0, 1};  b : Bool;  x✝ : b ∈ univ
    --> ⊢ 0 ≤ (QQ p (fun j i => fc n b (m j i)) fun j i => ↑n ^ 2 * fc n b (m j i) ^ 2) + …
    have := disc (O.l (chn p n) (by simp at hn; unfold chn; omega)) O.n1 fun j i => fc n b (m j i)
    --> this : 0 ≤ (QQ (chn p n % 2) (fun j i => fc n b (m j i)) fun j i => ↑(chn p n / 2) ^ 2 * fc n b (m j i) ^ 2) + ∑ a ∈ range (nk (chn p n)), (∑ c ∈ range NN, vol (chn p n % 2) (c / nx) (c % nx) * phi (chn p n) a c * fc n b (m (c / nx) (c % nx))) ^ 2
    rw [show chn p n%2=p by unfold chn; omega,show chn p n/2=n.natAbs by unfold chn; omega] at this
    --> this : 0 ≤ (QQ p (fun j i => fc n b (m j i)) fun j i => ↑n.natAbs ^ 2 * fc n b (m j i) ^ 2) + ∑ a ∈ range (nk (chn p n)), (∑ c ∈ range NN, vol p (c / nx) (c % nx) * phi (chn p n) a c * fc n b (m (c / nx) (c % nx))) ^ 2
    simpa using this
  --> n : ℤ;  hn : n ∉ {-1, 0, 1};  b : Bool;  x✝ : b ∈ univ
  --> ⊢ 0 ≤ QQ p (fun j i => fc n b (m j i)) fun j i => ↑n ^ 2 * fc n b (m j i) ^ 2
  have := disc (O.l (4+p) (by omega)) O.n1 fun j i => fc n b (m j i)
  --> this : 0 ≤ (QQ ((4 + p) % 2) (fun j i => fc n b (m j i)) fun j i => ↑((4 + p) / 2) ^ 2 * fc n b (m j i) ^ 2) + ∑ a ∈ range (nk (4 + p)), (∑ c ∈ range NN, vol ((4 + p) % 2) (c / nx) (c % nx) * phi (4 + p) a c * fc n b (m (c / nx) (c % nx))) ^ 2
  rw [O.k0,sum_range_zero,add_zero,show (4+p)%2=p by omega,show (4+p)/2=2 by omega] at this
  --> this : 0 ≤ QQ p (fun j i => fc n b (m j i)) fun j i => ↑2 ^ 2 * fc n b (m j i) ^ 2
  refine this.trans (sum_le_sum fun j a => sum_le_sum fun i b => ?_)
  --> x✝ : b✝ ∈ univ;  this : 0 ≤ QQ p (fun j i => fc n b✝ (m j i)) fun j i => ↑2 ^ 2 * fc n b✝ (m j i) ^ 2
  --> j : ℕ;  a : j ∈ range nz;  i : ℕ;  b : i ∈ range nx  ⊢ (long)
  have C := O.c j (mem_range.1 a) i (mem_range.1 b)
  --> C : COK p j i  ⊢ (long)
  have : 0≤ ce p j i := div_nonneg (mul_nonneg C.k C.v0.le) C.c0.le
  have : ((2:ℕ):ℝ)^2≤(n:ℝ)^2 := by simp at hn; norm_cast; push_cast; /-> hn : ¬n = -1 ∧ ¬n = 0 ∧ ¬n = 1  ⊢ 4 ≤ n ^ 2 -/ rcases (by omega : n≤ -2 ∨ 2≤ n) with h|h <;> nlinarith
  beta_reduce; /-> ⊢ dv p j i * fc n b✝ (m j i) ^ 2 + ce p j i * (↑2 ^ 2 * fc n b✝ (m j i) ^ 2) + cx p j i * (fc n b✝ (m j i) - fc n b✝ (m j (i + 1))) ^ 2 + cz p j i * (fc n b✝ (m j i) - fc n b✝ (m (j + 1) i)) ^ 2 ≤ dv p j i * fc n b✝ (m j i) ^ 2 + ce p j i * (↑n ^ 2 * fc n b✝ (m j i) ^ 2) + cx p j i * (fc n b✝ (m j i) - fc n b✝ (m j (i + 1))) ^ 2 + cz p j i * (fc n b✝ (m j i) - fc n b✝ (m (j + 1) i)) ^ 2 -/ gcongr _+_*(?_*_)+_+_
def dns (p : ℕ) (V u : Space → ℝ) (x : Space) := kx p*(D1 u 0 x^2+D1 u 1 x^2)+kz p*D1 u 2 x^2+V x*u x^2
def PH (p : ℕ) (n b a) (x : Space) := (∑ c ∈ range NN, ind p (c/nx) (c%nx) x*phi (chn p n) a c)*tg n b (pol x).2
lemma cin {c} (h : c ∈ range NN) : c/nx< nz ∧ c%nx< nx := by
  rw [mem_range,NN] at h; have : 0< nx := Nat.pos_of_ne_zero fun e => by simp [e] at h
  --> h : c < nz * nx
  exact ⟨(Nat.div_lt_iff_lt_mul this).2 h,Nat.mod_lt _ this⟩
lemma SOK.cc {p c} (O : SOK p) (h : c ∈ range NN) : COK p (c/nx) (c%nx) := O.c _ (cin h).1 _ (cin h).2
lemma gmon {n} {g : ℕ → ℝ} (h : ∀ i< n, g i< g (i+1)) {i j} (a : i≤ j) (b : j≤ n) : g i≤ g j := …  -- left out, as it's much like another proof
lemma guni {n} {g : ℕ → ℝ} (h : ∀ i< n, g i< g (i+1)) {i j x} (a : i< n) (b : j< n) (c : x ∈ Set.Ioc (g i) (g (i+1))) (d : x ∈ Set.Ioc (g j) (g (j+1))) : i=j := by
  by_contra e; /-> e : ¬i = j  ⊢ False -/ rcases lt_or_gt_of_ne e with e|e <;> linarith [gmon h (Nat.add_one_le_of_lt e) (by omega),c.1,c.2,d.1,d.2]
lemma inds {p} (O : SOK p) (x) : ((∀ c ∈ range NN, x ∉ CS p (c/nx) (c%nx)) ∧ ∀ f : ℕ → ℝ, ∑ c ∈ range NN, ind p (c/nx) (c%nx) x*f c=0) ∨ ∃ c ∈ range NN, ∀ f : ℕ → ℝ, ∑ c ∈ range NN, ind p (c/nx) (c%nx) x*f c=f c := by
  by_cases! h : ∀ c ∈ range NN, x ∉ CS p (c/nx) (c%nx)
  --> h : ∀ c ∈ range NN, x ∉ CS p (c / nx) (c % nx)
  · exact .inl ⟨h,fun f => sum_eq_zero fun c k => by simp [ind,h c k]⟩
  --> h : ∃ c ∈ range NN, x ∈ CS p (c / nx) (c % nx)
  obtain ⟨c,a,b⟩ := h; refine .inr ⟨c,a,fun f => ?_⟩
  --> c : ℕ;  a : c ∈ range NN;  b : x ∈ CS p (c / nx) (c % nx);  f : ℕ → ℝ
  rw [sum_eq_single_of_mem c a]; /-> ⊢ ind p (c / nx) (c % nx) x * f c = f c -/ simp [ind,b]
  --> ⊢ ∀ b ∈ range NN, b ≠ c → ind p (b / nx) (b % nx) x * f b = 0
  intro d e n; rw [ind,Set.indicator_of_notMem,zero_mul]
  --> d : ℕ;  e : d ∈ range NN;  n : d ≠ c  ⊢ x ∉ CS p (d / nx) (d % nx)
  exact fun k => n (Nat.ext_div_mod (guni O.z (cin e).1 (cin a).1 k.1 b.1) (guni O.r (cin e).2 (cin a).2 k.2 b.2))
lemma PHi {p} (O : SOK p) (n b a) {u : Space → ℝ} (h : Continuous u) : HI (fun x => PH p n b a x*u x) (∑ c ∈ range NN, phi (chn p n) a c*fc n b fun θ => CI p (c/nx) (c%nx) fun z r => u (cy θ z r)) :=
  (HI.sum _ fun c k => (cellI (O.cc k) h (tgc n b) (tgb n b)).mul _).c (fun x => by simp only [PH,sum_mul]; congr! 1; ring) rfl
lemma PHb (p n b a) : Measurable (PH p n b a) ∧ ∃ C, ∀ x, |PH p n b a x|≤ C := by
  have (j i : ℕ) : Measurable (ind p j i) := measurable_one.indicator (CSm _ _ _)
  refine ⟨Measurable.mul (Finset.measurable_sum _ fun c _ => (this _ _).mul_const _) ((tgc n b).measurable.comp polm.snd),(∑ c ∈ range NN, |phi (chn p n) a c|)*1,fun x => ?_⟩
  --> x : Space  ⊢ |PH p n b a x| ≤ (∑ c ∈ range NN, |phi (chn p n) a c|) * 1
  rw [PH,abs_mul]; refine mul_le_mul ((abs_sum_le_sum_abs _ _).trans (sum_le_sum fun c _ => ?_)) (tgb _ _ _) (by positivity) (by positivity)
  --> c : ℕ;  x✝ : c ∈ range NN  ⊢ |ind p (c / nx) (c % nx) x * phi (chn p n) a c| ≤ |phi (chn p n) a c|
  by_cases h : x ∈ CS p (c/nx) (c%nx) <;> simp [ind,h]
lemma PHn {p} (O : SOK p) (n) : ∑ b, ∑ a ∈ range (nk (chn p n)), ∫ x, PH p n b a x^2=2*π*trc (chn p n) := by
  have q (b a) := (HI.sum _ fun c k => (cellI (O.cc k) (continuous_const (y:=1)) (e:=fun x => tg n b x^2) (by fun_prop) (fun x => by simpa using tgb n b x)).mul (phi (chn p n) a c^2)).c (g:=fun x => PH p n b a x^2) (fun x => by
    --> b : Bool;  a : ℕ;  x : Space
    --> ⊢ PH p n b a x ^ 2 = ∑ i ∈ range NN, phi (chn p n) a i ^ 2 * (ind p (i / nx) (i % nx) x * (tg n b (pol x).2 ^ 2 * 1))
    simp only [PH,mul_left_comm (phi _ _ _^2)]; rcases inds O x with ⟨_,h⟩|⟨c,_,h⟩ <;> rw [h,h] <;> ring) rfl
  --> q : ∀ (b : Bool) (a : ℕ), HI (fun x => PH p n b a x ^ 2) (∑ i ∈ range NN, phi (chn p n) a i ^ 2 * JT fun θ => tg n b θ ^ 2 * CI p (i / nx) (i % nx) fun z r => 1)
  have : JT (tg n true ·^2)+JT (tg n false ·^2)=2*π := by rw [← Ja (by fun_prop) (by fun_prop)]; /-> ⊢ (JT fun x => tg n true x ^ 2 + tg n false x ^ 2) = 2 * π -/ simp [tg,J,two_mul]
  rw [← this]
  --> ⊢ … = ((JT fun x => tg n true x ^ 2) + JT fun x => tg n false x ^ 2) * trc (chn p n)
  simp only [(q _ _).2,Ck,Jr,Fintype.sum_bool,trc,← sum_add_distrib,mul_sum,show chn p n%2=p by have := O.p2; unfold chn; omega]; congr! 2; /-> a✝¹ : x✝¹ ∈ range (nk (chn p n));  a✝ : x✝ ∈ range NN  ⊢ phi (chn p n) x✝¹ x✝ ^ 2 * ((JT fun x => tg n true x ^ 2) * (vol p (x✝ / nx) (x✝ % nx) * 1)) + phi (chn p n) x✝¹ x✝ ^ 2 * ((JT fun x => tg n false x ^ 2) * (vol p (x✝ / nx) (x✝ % nx) * 1)) = … * (vol p (x✝ / nx) (x✝ % nx) * phi (chn p n) x✝¹ x✝ ^ 2) -/ ring
structure VOK (p : ℕ) (V : Space → ℝ) : Prop where
  c : Continuous V
  i : ∀ j< nz, ∀ i< nx, ∀ θ z r, |z-zc p j|≤ hz p j → |r^2-tc p i|≤ ht p i → vv p j i+LL p j i z r≤ V (cy θ z r)
  o : ∀ᵐ x, (∀ c ∈ range NN, x ∉ CS p (c/nx) (c%nx)) → 0≤ V x
lemma onebody {p V u} (O : SOK p) (W : VOK p V) (S : ContDiff ℝ (⊤:ℕ∞) u) (K : HasCompactSupport u) :
    0≤2*π*(∫ x, dns p V u x)+∑ n ∈ ({-1,0,1} : Finset ℤ), ∑ b, ∑ a ∈ range (nk (chn p n)), (∫ x, PH p n b a x*u x)^2 := by
  have cu := S.continuous; have cV := W.c
  --> cu : Continuous u;  cV : Continuous V
  have cd (k) : Continuous (D1 u k) := dcont S _
  have cD : Continuous (dns p V u) := by unfold dns; /-> ⊢ Continuous fun x => kx p * (D1 u 0 x ^ 2 + D1 u 1 x ^ 2) + kz p * D1 u 2 x ^ 2 + V x * u x ^ 2 -/ fun_prop
  have ch {f g h : ℝ → ℝ} {a b c t} (A : HasDerivAt f a t) (B : HasDerivAt g b t) (C : HasDerivAt h c t) : HasDerivAt (fun t => u !₂[f t,g t,h t]) (a*D1 u 0 !₂[f t,g t,h t]+b*D1 u 1 !₂[f t,g t,h t]+c*D1 u 2 !₂[f t,g t,h t]) t := by
    have e (a b c : ℝ) : !₂[a,b,c]=a • ee 0+b • ee 1+c • ee 2 := by ext k; /-> k : Fin 3  ⊢ !₂[a, b, c].ofLp k = (a • ee 0 + b • ee 1 + c • ee 2).ofLp k -/ fin_cases k <;> simp [ee]
    simp only [e]
    --> ⊢ HasDerivAt (fun t => u (f t • ee 0 + g t • ee 1 + h t • ee 2)) (a * D1 u 0 (f t • ee 0 + g t • ee 1 + h t • ee 2) + b * D1 u 1 (f t • ee 0 + g t • ee 1 + h t • ee 2) + c * D1 u 2 (f t • ee 0 + g t • ee 1 + h t • ee 2)) t
    exact ((sdiff' S _).hasFDerivAt.comp_hasDerivAt t (((A.smul_const (ee 0)).fun_add (B.smul_const (ee 1))).fun_add (C.smul_const (ee 2)))).congr_deriv (by simp [D1])
  let w (θ z r) := cos θ*D1 u 1 (cy θ z r)-sin θ*D1 u 0 (cy θ z r)
  let m (j i θ) := CI p j i (fun z r => u (cy θ z r))/vol p j i
  let d (j i θ) := CI p j i (fun z r => r*w θ z r)/vol p j i
  have cm (j i) : Continuous (m j i) := by unfold m; /-> ⊢ Continuous fun θ => (CI p j i fun z r => u (cy θ z r)) / vol p j i -/ fun_prop
  have cd' (j i) : Continuous (d j i) := by unfold d w; /-> ⊢ Continuous fun θ => (CI p j i fun z r => r * (cos θ * D1 u 1 (cy θ z r) - sin θ * D1 u 0 (cy θ z r))) / vol p j i -/ fun_prop
  have F := four O cm cd' (fun j i x => HasDerivAt.div_const (by
    --> j i : ℕ;  x : ℝ
    --> ⊢ HasDerivAt (fun θ => CI p j i fun z r => u (cy θ z r)) (CI p j i fun z r => r * w x z r) x
    unfold CI
    --> ⊢ HasDerivAt (fun θ => J 1 0 (gz p j) (gz p (j + 1)) fun z => J 0 1 (gr p i) (gr p (i + 1)) ((fun z r => u (cy θ z r)) z)) (J 1 0 (gz p j) (gz p (j + 1)) fun z => J 0 1 (gr p i) (gr p (i + 1)) ((fun z r => r * w x z r) z)) x
    refine Jd (g:=fun θ z => J 0 1 _ _ fun r => r*w θ z r) (by fun_prop) (by unfold w; fun_prop) (fun θ z => ?_) x
    --> θ z : ℝ
    --> ⊢ HasDerivAt (fun x => J 0 1 (gr p i) (gr p (i + 1)) ((fun z r => u (cy x z r)) z)) (J 0 1 (gr p i) (gr p (i + 1)) fun r => r * w θ z r) θ
    refine Jd (g:=fun θ r => r*w θ z r) (by fun_prop) (by unfold w; fun_prop) (fun θ r => ?_) θ
    --> r : ℝ  ⊢ HasDerivAt (fun x => (fun z r => u (cy x z r)) z r) (r * w θ z r) θ
    exact (ch ((hasDerivAt_cos θ).const_mul r) ((hasDerivAt_sin θ).const_mul r) (hasDerivAt_const θ z)).congr_deriv (by simp only [w,cy]; ring)) _) (by simp [m,cy])
  --> F : 0 ≤ (2 * π * JT fun θ => QQ p (fun x1 x2 => m x1 x2 θ) fun x1 x2 => d x1 x2 θ ^ 2) + ∑ n ∈ {-1, 0, 1}, ∑ b, ∑ a ∈ range (nk (chn p n)), (∑ c ∈ range NN, vol p (c / nx) (c % nx) * phi (chn p n) a c * fc n b (m (c / nx) (c % nx))) ^ 2
  refine F.trans (add_le_add (mul_le_mul_of_nonneg_left ?_ (by positivity)) (le_of_eq ?_))
  swap
  --> ⊢ ∑ n ∈ {-1, 0, 1}, ∑ b, ∑ a ∈ range (nk (chn p n)), (∑ c ∈ range NN, vol p (c / nx) (c % nx) * phi (chn p n) a c * fc n b (m (c / nx) (c % nx))) ^ 2 = …
  · congr! 4 with n _ b _ a; rw [(PHi O n b a cu).2]; refine sum_congr rfl fun c k => ?_
    --> n : ℤ;  a✝² : n ∈ {-1, 0, 1};  b : Bool;  a✝¹ : b ∈ univ;  a : ℕ;  a✝ : a ∈ range (nk (chn p n))
    --> c : ℕ;  k : c ∈ range NN
    --> ⊢ … = phi (chn p n) a c * fc n b fun θ => CI p (c / nx) (c % nx) fun z r => u (cy θ z r)
    have := (O.cc k).v0; simp only [fc,m,div_eq_mul_inv,← mul_assoc,Jr]; /-> this : 0 < vol p (c / nx) (c % nx)  ⊢ (… * JT fun x => tg n b x * CI p (c / nx) (c % nx) fun z r => u (cy x z r)) * (vol p (c / nx) (c % nx))⁻¹ = phi (chn p n) a c * JT fun θ => tg n b θ * … -/ field_simp
  --> ⊢ (JT fun θ => QQ p (fun x1 x2 => m x1 x2 θ) fun x1 x2 => d x1 x2 θ ^ 2) ≤ ∫ (x : Space), dns p V u x
  trans JT fun θ => ∑ j ∈ range nz, ∑ i ∈ range nx, CI p j i fun z r => dns p V u (cy θ z r)
  --> ⊢ … ≤ JT fun θ => ∑ j ∈ range nz, ∑ i ∈ range nx, CI p j i fun z r => dns p V u (cy θ z r)
  · refine Jl WT (fun θ _ _ => ?_) (by unfold QQ; /-> ⊢ Continuous fun θ => ∑ j ∈ range nz, ∑ i ∈ range nx, (dv p j i * (fun x1 x2 => m x1 x2 θ) j i ^ 2 + ce p j i * (fun x1 x2 => d x1 x2 θ ^ 2) j i + cx p j i * ((fun x1 x2 => m x1 x2 θ) j i - (fun x1 x2 => m x1 x2 θ) j (i + 1)) ^ 2 + cz p j i * ((fun x1 x2 => m x1 x2 θ) j i - (fun x1 x2 => m x1 x2 θ) (j + 1) i) ^ 2) -/ fun_prop)
    --> θ : ℝ;  x✝¹ : -π ≤ θ;  x✝ : θ ≤ π  ⊢ (QQ p (fun x1 x2 => m x1 x2 θ) fun x1 x2 => d x1 x2 θ ^ 2) ≤ …
    have C := sum_le_sum fun j (a : j ∈ range nz) => sum_le_sum fun i (b : i ∈ range nx) =>
      cell (O.c j (mem_range.1 a) i (mem_range.1 b)) (f:=fun z r => u (cy θ z r)) (u:=fun z r => cos θ*D1 u 0 (cy θ z r)+sin θ*D1 u 1 (cy θ z r)) (v:=fun z r => D1 u 2 (cy θ z r)) (w:=w θ) (V:=fun z r => V (cy θ z r)) (by fun_prop) (by fun_prop) (by fun_prop) (by unfold w; fun_prop) (by fun_prop)
      (fun z r => (ch (hasDerivAt_mul_const (cos θ)) (hasDerivAt_mul_const (sin θ)) (hasDerivAt_const r z)).congr_deriv (by simp [cy]))
      (fun r z => (ch (hasDerivAt_const z (r*cos θ)) (hasDerivAt_const z (r*sin θ)) (hasDerivAt_id' z)).congr_deriv (by simp [cy])) (W.i j (mem_range.1 a) i (mem_range.1 b) θ)
    refine le_trans ?_ (C.trans_eq ?_)
    · simp only [QQ,sum_add_distrib]
      refine add_le_add (add_le_add le_rfl (sum_le_sum fun j a => ?_)) ?_
      --> j : ℕ;  a : j ∈ range nz
      --> ⊢ ∑ x ∈ range nx, cx p j x * (m j x θ - m j (x + 1) θ) ^ 2 ≤ ∑ x ∈ range nx, ax p j x * (gr p x ^ 2 * ((J 1 0 (gz p j) (gz p (j + 1)) fun x_1 => u (cy θ x_1 (gr p x))) / (2 * hz p j) - (CI p j x fun z r => u (cy θ z r)) / vol p j x) ^ 2 + gr p (x + 1) ^ 2 * ((J 1 0 (gz p j) (gz p (j + 1)) fun x_1 => u (cy θ x_1 (gr p (x + 1)))) / (2 * hz p j) - (CI p j x fun z r => u (cy θ z r)) / vol p j x) ^ 2)
      · refine chain nx (ax p j) (gr p) (m j · θ) (fun i => J 1 0 (gz p j) (gz p (j+1)) (fun z => u (cy θ z (gr p i)))/(2*hz p j)) fun i b => ?_
        --> i : ℕ;  b : i < nx  ⊢ 0 < ax p j i
        have o := O.c j (mem_range.1 a) i b; /-> o : COK p j i -/ exact div_pos (mul_pos (mul_pos four_pos o.z0) o.tx) o.t0
      --> ⊢ ∑ x ∈ range nz, ∑ x_1 ∈ range nx, cz p x x_1 * (m x x_1 θ - m (x + 1) x_1 θ) ^ 2 ≤ ∑ x ∈ range nz, ∑ x_1 ∈ range nx, az p x x_1 * (((J 0 1 (gr p x_1) (gr p (x_1 + 1)) fun r => u (cy θ (gz p x) r)) / ht p x_1 - (CI p x x_1 fun z r => u (cy θ z r)) / vol p x x_1) ^ 2 + ((J 0 1 (gr p x_1) (gr p (x_1 + 1)) fun r => u (cy θ (gz p (x + 1)) r)) / ht p x_1 - (CI p x x_1 fun z r => u (cy θ z r)) / vol p x x_1) ^ 2)
      simp only [sum_comm (s:=range nz) (t:=range nx)]; refine sum_le_sum fun i b => ?_
      --> i : ℕ;  b : i ∈ range nx
      --> ⊢ ∑ x ∈ range nz, cz p x i * (m x i θ - m (x + 1) i θ) ^ 2 ≤ ∑ x ∈ range nz, az p x i * (((J 0 1 (gr p i) (gr p (i + 1)) fun r => u (cy θ (gz p x) r)) / ht p i - (CI p x i fun z r => u (cy θ z r)) / vol p x i) ^ 2 + ((J 0 1 (gr p i) (gr p (i + 1)) fun r => u (cy θ (gz p (x + 1)) r)) / ht p i - (CI p x i fun z r => u (cy θ z r)) / vol p x i) ^ 2)
      have := chain nz (az p · i) (fun _ => 1) (m · i θ) (fun j => J 0 1 (gr p i) (gr p (i+1)) (fun r => u (cy θ (gz p j) r))/ht p i) fun j a => by
        --> j : ℕ;  a : j < nz  ⊢ 0 < az p j i
        have o := O.c j a i (mem_range.1 b); exact div_pos (mul_pos o.t0 o.tz) o.z0
      --> this : ∑ i_1 ∈ range nz, (if i_1 + 1 < nz then 1 ^ 2 * ser (az p i_1 i) (az p (i_1 + 1) i) else 0) * (m i_1 i θ - m (i_1 + 1) i θ) ^ 2 ≤ ∑ i_1 ∈ range nz, az p i_1 i * (1 ^ 2 * ((J 0 1 (gr p i) (gr p (i + 1)) fun r => u (cy θ (gz p i_1) r)) / ht p i - m i_1 i θ) ^ 2 + 1 ^ 2 * ((J 0 1 (gr p i) (gr p (i + 1)) fun r => u (cy θ (gz p (i_1 + 1)) r)) / ht p i - m i_1 i θ) ^ 2)
      simp only [one_pow,one_mul] at this; /-> this : ∑ x ∈ range nz, (if x + 1 < nz then ser (az p x i) (az p (x + 1) i) else 0) * (m x i θ - m (x + 1) i θ) ^ 2 ≤ ∑ x ∈ range nz, az p x i * (((J 0 1 (gr p i) (gr p (i + 1)) fun r => u (cy θ (gz p x) r)) / ht p i - m x i θ) ^ 2 + ((J 0 1 (gr p i) (gr p (i + 1)) fun r => u (cy θ (gz p (x + 1)) r)) / ht p i - m x i θ) ^ 2) -/ exact this
    --> ⊢ (∑ i ∈ range nz, ∑ i_1 ∈ range nx, CI p i i_1 fun z r => kx p * ((cos θ * D1 u 0 (cy θ z r) + sin θ * D1 u 1 (cy θ z r)) ^ 2 + w θ z r ^ 2) + kz p * D1 u 2 (cy θ z r) ^ 2 + V (cy θ z r) * u (cy θ z r) ^ 2) = …
    · refine sum_congr rfl fun j _ => sum_congr rfl fun i _ => congrArg _ ?_
      --> j : ℕ;  x✝¹ : j ∈ range nz;  i : ℕ;  x✝ : i ∈ range nx
      --> ⊢ (fun z r => …) = fun z r => dns p V u (cy θ z r)
      ext z r; simp only [w,dns]; /-> z r : ℝ  ⊢ kx p * (… + (cos θ * D1 u 1 (cy θ z r) - sin θ * D1 u 0 (cy θ z r)) ^ 2) + kz p * D1 u 2 (cy θ z r) ^ 2 + V (cy θ z r) * u (cy θ z r) ^ 2 = kx p * (D1 u 0 (cy θ z r) ^ 2 + D1 u 1 (cy θ z r) ^ 2) + kz p * D1 u 2 (cy θ z r) ^ 2 + V (cy θ z r) * u (cy θ z r) ^ 2 -/ linear_combination kx p*(D1 u 0 (cy θ z r)^2+D1 u 1 (cy θ z r)^2)*sin_sq_add_cos_sq θ
  --> ⊢ (JT fun θ => ∑ j ∈ range nz, ∑ i ∈ range nx, CI p j i fun z r => dns p V u (cy θ z r)) ≤ ∫ (x : Space), dns p V u x
  simp only [← flat]; rw [Jsum _ (by fun_prop)]
  --> ⊢ (∑ i ∈ range (nz * nx), JT fun θ => CI p (i / nx) (i % nx) fun z r => dns p V u (cy θ z r)) ≤ ∫ (x : Space), dns p V u x
  have := HI.sum _ fun c k => cellI (O.cc k) cD (continuous_const (y:=1)) (by simp)
  --> this : HI (fun x => ∑ i ∈ range NN, ind p (i / nx) (i % nx) x * (1 * dns p V u x)) (∑ i ∈ range NN, JT fun θ => 1 * CI p (i / nx) (i % nx) fun z r => dns p V u (cy θ z r))
  simp only [one_mul] at this
  --> this : HI (fun x => ∑ x_1 ∈ range NN, ind p (x_1 / nx) (x_1 % nx) x * dns p V u x) (∑ x ∈ range NN, JT fun θ => CI p (x / nx) (x % nx) fun z r => dns p V u (cy θ z r))
  refine this.ale (hi (cD.integrable_of_hasCompactSupport (.intro K fun x h => by simp [dns,D1,fderiv_of_notMem_tsupport ℝ h,image_eq_zero_of_notMem_tsupport h]))) ?_
  --> ⊢ ∀ᵐ (x : Space), ∑ x_1 ∈ range NN, ind p (x_1 / nx) (x_1 % nx) x * dns p V u x ≤ dns p V u x
  filter_upwards [W.o] with x h
  --> x : Space;  h : (∀ c ∈ range NN, x ∉ CS p (c / nx) (c % nx)) → 0 ≤ V x
  rcases inds O x with ⟨a,b⟩|⟨c,_,b⟩ <;> rw [b]
  --> a : ∀ c ∈ range NN, x ∉ CS p (c / nx) (c % nx)
  --> b : ∀ (f : ℕ → ℝ), ∑ c ∈ range NN, ind p (c / nx) (c % nx) x * f c = 0  ⊢ 0 ≤ dns p V u x
  have := h a; have := O.kx; have := O.kz; unfold dns; /-> this✝¹ : 0 ≤ V x;  this✝ : 0 ≤ kx p;  this : 0 ≤ kz p  ⊢ 0 ≤ kx p * (D1 u 0 x ^ 2 + D1 u 1 x ^ 2) + kz p * D1 u 2 x ^ 2 + V x * u x ^ 2 -/ positivity
end
section
lemma tayl {f g h : ℝ → ℝ} (a : ∀ x, HasDerivAt f (g x) x) (b : ∀ x, HasDerivAt g (h x) x) {l u c x q} (k : ∀ x ∈ Set.Icc l u, q≤ h x) (hc : c ∈ Set.Icc l u) (hx : x ∈ Set.Icc l u) : f c+g c*(x-c)+q/2*(x-c)^2≤ f x := by
  have A (x) : HasDerivAt (fun x => f x-q/2*x^2) (g x-q*x) x := ((a x).fun_sub ((hasDerivAt_pow 2 x).const_mul _)).congr_deriv (by simp; /-> hx : x✝ ∈ Set.Icc l u  ⊢ q / 2 * (2 * x) = q * x -/ ring)
  have C := convexOn_of_hasDerivWithinAt2_nonneg (convex_Icc l u) (fun x _ => (A x).continuousAt.continuousWithinAt) (fun x _ => (A x).hasDerivWithinAt) (fun x _ => ((b x).fun_sub ((hasDerivAt_id' x).const_mul q)).hasDerivWithinAt) (fun x m => by linarith [k x (interior_subset m)])
  --> C : ConvexOn ℝ (Set.Icc l u) fun x => f x - q / 2 * x ^ 2
  rcases lt_trichotomy c x with e|e|e
  --> e : c < x
  · have := C.le_slope_of_hasDerivAt hc hx e (A c); rw [slope_def_field,le_div_iff₀ (by linarith)] at this; /-> this : (g c - q * c) * (x - c) ≤ f x - q / 2 * x ^ 2 - (f c - q / 2 * c ^ 2) -/ linarith
  --> e : c = x
  · simp [e]
  --> e : x < c
  · have := C.slope_le_of_hasDerivAt hx hc e (A c); rw [slope_def_field,div_le_iff₀ (by linarith)] at this; /-> this : f c - q / 2 * c ^ 2 - (f x - q / 2 * x ^ 2) ≤ (g c - q * c) * (c - x) -/ linarith
lemma boysd (n x) : HasDerivAt (boys n) (-boys (n+1) x) x := by
  have := Jd (p:=1) (q:=0) (a:=0) (b:=1) (f:=fun x t => t^(2*n)*exp (-x*t^2)) (g:=fun x t => -(t^(2*(n+1))*exp (-x*t^2))) (by fun_prop) (by fun_prop) (fun x t => (((hasDerivAt_id' x).fun_neg.mul_const _).exp.const_mul _).congr_deriv (by ring)) x
  unfold boys; simpa [J] using this
lemma Pnd (n s x) : HasDerivAt (Pn n s) (-Pn (n+1) s x) x :=
  ((((boysd n _).comp x ((hasDerivAt_id' x).div_const s)).const_mul (c0 0/√s)).div_const (s^n)).congr_deriv (by unfold Pn; /-> ⊢ c0 0 / √s * (-boys (n + 1) (x / s) * (1 / s)) / s ^ n = -(c0 0 / √s * boys (n + 1) (x / s) / s ^ (n + 1)) -/ ring)
lemma Pn0 (s) : Ph s=Pn 0 s := by ext; /-> ⊢ Ph s x✝ = Pn 0 s x✝ -/ simp [Ph,Pn]
@[fun_prop] lemma Phc (s) : Continuous (Ph s) := Pn0 s ▸ continuous_iff_continuousAt.2 fun x => (Pnd 0 s x).continuousAt
lemma linb (k) {s l u c x} (h : 0< s) (hc : c ∈ Set.Icc l u) (hx : x ∈ Set.Icc l u) : lin k s l u c 0+lin k s l u c 1*(x-c)+lin k s l u c 2*(x-c)^2≤ k*Ph s x := by
  have m : Antitone (Pn 2 s) := antitone_of_hasDerivAt_nonpos (Pnd 2 s) fun x => by
    --> hx : x✝ ∈ Set.Icc l u  ⊢ -Pn (2 + 1) s x ≤ 0 x
    have : 0≤ boys (2+1) (x/s) := intervalIntegral.integral_nonneg zero_le_one fun t _ => by rw [pow_mul]; /-> hx : x✝¹ ∈ Set.Icc l u;  t : ℝ;  x✝ : t ∈ Set.Icc 0 1  ⊢ 0 ≤ (t ^ 2) ^ (2 + 1) * rexp (-(x / s) * t ^ 2) -/ positivity
    exact neg_nonpos.2 (by unfold Pn c0; /-> ⊢ 0 ≤ 2 / √π / √s * boys (2 + 1) (x / s) / s ^ (2 + 1) -/ positivity)
  have := tayl (fun x => (Pnd 0 s x).const_mul k) (fun x => (Pnd 1 s x).fun_neg.const_mul k) (q:=k*Pn 2 s (if 0≤ k then u else l)) (fun x h => by split_ifs <;> nlinarith [m h.1,m h.2]) hc hx
  --> this : k * Pn 0 s c + k * -Pn (0 + 1) s c * (x - c) + k * Pn 2 s (if 0 ≤ k then u else l) / 2 * (x - c) ^ 2 ≤ k * Pn 0 s x
  rw [Pn0]; norm_num [lin] at this ⊢; /-> this : k * Pn 0 s c + -(k * Pn 1 s c * (x - c)) + … ≤ k * Pn 0 s x  ⊢ k * Pn 0 s c + -(k * Pn 1 s c * (x - c)) + k * (Pn 2 s (if 0 ≤ k then u else l) / 2) * (x - c) ^ 2 ≤ k * Pn 0 s x -/ linarith
lemma compb {T H g t w} (z a b q) (G : 0≤ g) (h : |t|≤ T) (k : |w|≤ H) : QP (Numerics.comp T H g z a b q) t w≤ a+b*(g*t+2*z*w+w^2)+q*(g*t+2*z*w+w^2)^2 := by
  have := mlow q (x:=w^2*(2*(g*t+2*z*w)+w^2)) (X:=H^2*(2*(g*T+2*|z| * H)+H^2)) (by
    --> ⊢ |w ^ 2 * (2 * (g * t + 2 * z * w) + w ^ 2)| ≤ H ^ 2 * (2 * (g * T + 2 * |z| * H) + H ^ 2)
    rw [abs_mul,abs_pow]; gcongr; grw [abs_add_le,abs_mul,abs_add_le]; simp only [abs_mul,abs_pow,abs_two,abs_of_nonneg G]; /-> ⊢ 2 * (g * |t| + 2 * |z| * |w|) + |w| ^ 2 ≤ 2 * (g * T + 2 * |z| * H) + H ^ 2 -/ gcongr)
  --> this : -(|q| * (H ^ 2 * (2 * (g * T + 2 * |z| * H) + H ^ 2))) ≤ q * (w ^ 2 * (2 * (g * t + 2 * z * w) + w ^ 2))
  norm_num [QP,Numerics.comp]; /-> ⊢ a - |q| * (H ^ 2 * (2 * (g * T + 2 * |z| * H) + H ^ 2)) + g * b * t + 2 * z * b * w + q * g ^ 2 * t ^ 2 + 4 * q * g * z * (t * w) + (b + 4 * q * z ^ 2) * w ^ 2 ≤ … -/ linarith
lemma drg {p j i g t z} (A) (G : 0≤ g) (h : |t-tc p i|≤ ht p i) (k : |z-zc p j|≤ hz p j) : g*t+(z-A)^2 ∈ Set.Icc (dl p j i g A) (dh p j i g A) := by
  rw [abs_le] at h; rw [← sq_abs]; unfold dl dh
  --> h : -ht p i ≤ t - tc p i ∧ t - tc p i ≤ ht p i
  --> ⊢ g * t + |z - A| ^ 2 ∈ Set.Icc (g * (tc p i - ht p i) + max 0 (|zc p j - A| - hz p j) ^ 2) (g * (tc p i + ht p i) + (|zc p j - A| + hz p j) ^ 2)
  have := abs_sub_le z (zc p j) A; have := abs_sub_le (zc p j) z A; have := abs_sub_comm z (zc p j)
  --> this✝¹ : |z - A| ≤ |z - zc p j| + |zc p j - A|;  this✝ : |zc p j - A| ≤ |zc p j - z| + |z - A|
  --> this : |z - zc p j| = |zc p j - z|
  constructor <;> gcongr g*?_+?_^2 <;> first | linarith | exact max_le (abs_nonneg _) (by linarith)
def soft (u t d : ℝ) := 1/√(d+sg^2)+u*t/√(d+sg^2)^3
lemma sg0 : 0< sg := by norm_num [sg]
lemma NUb {T H t w s z u c y r : ℝ} (h : |t|≤ T) (k : |w|≤ H) (u0 : 0≤ u) (s0 : 0≤ s+t) (c0 : 0< c) (y0 : 0< y) (yr : y≤ r) (e : 1*t+2*z*w+w^2=r^2-c^2) : QP (NU T H s z u c y) t w≤ -(1/r+u*(s+t)/r^3) := by
  have r0 := y0.trans_le yr
  --> r0 : 0 < r
  have A : 1/r=1/c-1/(2*c^3)*(r^2-c^2)+q1 c r*(r^2-c^2)^2 := by unfold q1; field_simp; /-> ⊢ c ^ 3 * 2 * (r + c) ^ 2 = r * (c ^ 2 * 2 - (r ^ 2 - c ^ 2)) * (r + c) ^ 2 + (r ^ 2 - c ^ 2) ^ 2 * (r + c * 2) -/ ring
  have B : 1/r^3=1/c^3-3/(2*c^5)*(r^2-c^2)+q3 c r*(r^2-c^2)^2 := by unfold q3; field_simp; /-> ⊢ c ^ 5 * 2 * (r + c) ^ 2 = r ^ 3 * (c ^ 2 * 2 - 3 * (r ^ 2 - c ^ 2)) * (r + c) ^ 2 + (r ^ 2 - c ^ 2) ^ 2 * (r * (r * (r * 3 + c * 6) + c ^ 2 * 4) + c ^ 3 * 2) -/ ring
  rw [← e] at A B
  --> A : 1 / r = 1 / c - 1 / (2 * c ^ 3) * (1 * t + 2 * z * w + w ^ 2) + q1 c r * (1 * t + 2 * z * w + w ^ 2) ^ 2
  --> B : 1 / r ^ 3 = 1 / c ^ 3 - 3 / (2 * c ^ 5) * (1 * t + 2 * z * w + w ^ 2) + q3 c r * (1 * t + 2 * z * w + w ^ 2) ^ 2
  have tT := (abs_le.1 h).2
  --> tT : t ≤ T
  have sT : 0≤ s+T := by linarith
  have C : q1 c r+u*(s+t)*q3 c r≤ q1 c y+u*(s+T)*q3 c y := by unfold q1 q3; /-> ⊢ (1 + 2 * c / r) / (2 * c ^ 3 * (r + c) ^ 2) + u * (s + t) * ((3 + 6 * c / r + 4 * c ^ 2 / r ^ 2 + 2 * c ^ 3 / r ^ 3) / (2 * c ^ 5 * (r + c) ^ 2)) ≤ (1 + 2 * c / y) / (2 * c ^ 3 * (y + c) ^ 2) + u * (s + T) * ((3 + 6 * c / y + 4 * c ^ 2 / y ^ 2 + 2 * c ^ 3 / y ^ 3) / (2 * c ^ 5 * (y + c) ^ 2)) -/ gcongr
  have D : -(T*H^2)≤ t*w^2 := (abs_le.1 (by rw [abs_mul,abs_pow]; have := (abs_nonneg _).trans h; gcongr)).1
  have E := compb z (-1/c-u*s/c^3) (1/(2*c^3)+u*s*3/(2*c^5)) (-q1 c y-u*(s+T)*q3 c y) zero_le_one h k
  --> E : QP (comp T H 1 z (-1 / c - u * s / c ^ 3) (1 / (2 * c ^ 3) + u * s * 3 / (2 * c ^ 5)) (-q1 c y - u * (s + T) * q3 c y)) t w ≤ -1 / c - u * s / c ^ 3 + (1 / (2 * c ^ 3) + u * s * 3 / (2 * c ^ 5)) * (1 * t + 2 * z * w + w ^ 2) + (-q1 c y - u * (s + T) * q3 c y) * (1 * t + 2 * z * w + w ^ 2) ^ 2
  simp only [QP,NU,Nat.reduceEqDiff,if_true,if_false] at E ⊢
  linear_combination E+A+u*(s+t)*B+(1*t+2*z*w+w^2)^2*C+u*(3/(2*c^5))*D
def sc (a : ℝ) (x : Space) : Space := !₂[a*x 0,a*x 1,x 2]
def tt (x : Space) := x 0^2+x 1^2
def VS (p : ℕ) (x : Space) := ∑ a ∈ range 3, Zn a*soft (tau p) (tt x) (‖x-axp (Rn a)‖^2)
def V1 (p : ℕ) (s : ℝ) (x : Space) := lam p*(Hv p s (sc (gam p) x)-slf s/2)+mu p-VS p x
lemma Zn0 (a) : 0≤ Zn a := by unfold Zn; /-> ⊢ 0 ≤ ↑(if a = 0 then 9 else if a = 1 then 5 else 17) -/ positivity
lemma VSc (p) : Continuous (VS p) := by
  have := sg0; unfold VS soft tt; /-> this : 0 < sg  ⊢ Continuous fun x => ∑ a ∈ range 3, Zn a * (1 / √(‖x - axp (Rn a)‖ ^ 2 + sg ^ 2) + tau p * (x.ofLp 0 ^ 2 + x.ofLp 1 ^ 2) / √(‖x - axp (Rn a)‖ ^ 2 + sg ^ 2) ^ 3) -/ fun_prop (disch := intro x; positivity)
lemma V1c (p s) : Continuous (V1 p s) := by have := VSc p; unfold V1 Hv sc; /-> this : Continuous (VS p)  ⊢ Continuous fun x => lam p * (∑ k ∈ range nq, qq p k * ∑ l ∈ range 3, kc l * Ph (qw p k + s / (↑l + 1)) (‖!₂[gam p * x.ofLp 0, gam p * x.ofLp 1, x.ofLp 2] - axp (qz p k)‖ ^ 2) - slf s / 2) + mu p - VS p x -/ fun_prop
structure POK (p : ℕ) : Prop where
  l : 0< lam p
  t : 0≤ tau p
  g : 0< gam p
  R : 0< Rb p
  m : 0≤ mu p-31*(1+tau p)/Rb p-lam p*slf 1000000000000/2
  r0 : gr p 0=0
  r1 : Rb p≤ gr p nx
  z0 : gz p 0≤ -6-Rb p
  z1 : Rb p+4≤ gz p nz
  q : ∀ k< nq, 0≤ qq p k ∧ 0< qw p k
lemma nax (x A) : ‖x-axp A‖^2=1*tt x+(x 2-A)^2 := by simp [nsq,axp,tt]
lemma Vcell {p j i} (P : POK p) (O : COK p j i) (x : Space) (k : |x 2-zc p j|≤ hz p j) (h : |tt x-tc p i|≤ ht p i) :
    QP (Cf p j i) (tt x-tc p i) (x 2-zc p j)≤ lam p*Hv p (sm p j i) (sc (gam p) x)-VS p x := by
  have e (g A) : g*(tt x-tc p i)+2*(zc p j-A)*(x 2-zc p j)+(x 2-zc p j)^2=g*tt x+(x 2-A)^2-dc p j i g A := by unfold dc; /-> ⊢ … = g * tt x + (x.ofLp 2 - A) ^ 2 - (g * tc p i + (zc p j - A) ^ 2) -/ ring
  have t0 : 0≤ tt x := by unfold tt; /-> ⊢ 0 ≤ x.ofLp 0 ^ 2 + x.ofLp 1 ^ 2 -/ positivity
  have s0 := sg0
  --> s0 : 0 < sg
  have l (t w) : QP (Cf p j i) t w=lam p*∑ k ∈ range nq, qq p k*QP (Numerics.comp (ht p i) (hz p j) (gam p^2) (zc p j-qz p k) (HT p j i k 0) (HT p j i k 1) (HT p j i k 2)) t w+∑ a ∈ range 3, Zn a*QP (NU (ht p i) (hz p j) (tc p i) (zc p j-Rn a) (tau p) (√(dc p j i 1 (Rn a)+sg^2)) (√(dl p j i 1 (Rn a)+sg^2))) t w := by
    simp only [QP,Cf,mul_add,sum_add_distrib,← mul_assoc,← sum_mul]; ring
  rw [l,sub_eq_add_neg _ (VS p x),VS,← sum_neg_distrib]
  refine add_le_add (mul_le_mul_of_nonneg_left (sum_le_sum fun n m => ?_) P.l.le) (sum_le_sum fun a _ => ?_)
  --> n : ℕ;  m : n ∈ range nq
  --> ⊢ qq p n * QP (comp (ht p i) (hz p j) (gam p ^ 2) (zc p j - qz p n) (HT p j i n 0) (HT p j i n 1) (HT p j i n 2)) (tt x - tc p i) (x.ofLp 2 - zc p j) ≤ qq p n * ∑ l ∈ range 3, kc l * Ph (qw p n + sm p j i / (↑l + 1)) (‖sc (gam p) x - axp (qz p n)‖ ^ 2)
  · obtain ⟨a,b⟩ := P.q n (mem_range.1 m)
    --> a : 0 ≤ qq p n;  b : 0 < qw p n
    refine mul_le_mul_of_nonneg_left ((compb _ _ _ _ (sq_nonneg _) h k).trans ?_) a
    --> ⊢ HT p j i n 0 + HT p j i n 1 * (gam p ^ 2 * (tt x - tc p i) + 2 * (zc p j - qz p n) * (x.ofLp 2 - zc p j) + (x.ofLp 2 - zc p j) ^ 2) + HT p j i n 2 * (gam p ^ 2 * (tt x - tc p i) + 2 * (zc p j - qz p n) * (x.ofLp 2 - zc p j) + (x.ofLp 2 - zc p j) ^ 2) ^ 2 ≤ …
    rw [e,show ‖sc (gam p) x-axp (qz p n)‖^2=gam p^2*tt x+(x 2-qz p n)^2 by simp [nax,sc,tt]; /-> ⊢ (gam p * x.ofLp 0) ^ 2 + (gam p * x.ofLp 1) ^ 2 = gam p ^ 2 * (x.ofLp 0 ^ 2 + x.ofLp 1 ^ 2) -/ ring]
    --> ⊢ HT p j i n 0 + HT p j i n 1 * (gam p ^ 2 * tt x + (x.ofLp 2 - qz p n) ^ 2 - dc p j i (gam p ^ 2) (qz p n)) + HT p j i n 2 * (gam p ^ 2 * tt x + (x.ofLp 2 - qz p n) ^ 2 - dc p j i (gam p ^ 2) (qz p n)) ^ 2 ≤ ∑ l ∈ range 3, kc l * Ph (qw p n + sm p j i / (↑l + 1)) (gam p ^ 2 * tt x + (x.ofLp 2 - qz p n) ^ 2)
    simp only [HT,sum_mul,← sum_add_distrib]
    exact sum_le_sum fun l _ => linb _ (by have := O.s; positivity) (drg _ (sq_nonneg _) (by simp [O.t0.le]) (by simp [O.z0.le])) (drg _ (sq_nonneg _) h k)
  --> a : ℕ;  x✝ : a ∈ range 3
  --> ⊢ Zn a * QP (NU (ht p i) (hz p j) (tc p i) (zc p j - Rn a) (tau p) √(dc p j i 1 (Rn a) + sg ^ 2) √(dl p j i 1 (Rn a) + sg ^ 2)) (tt x - tc p i) (x.ofLp 2 - zc p j) ≤ -(Zn a * soft (tau p) (tt x) (‖x - axp (Rn a)‖ ^ 2))
  rw [← mul_neg,nax]; refine mul_le_mul_of_nonneg_left ?_ (Zn0 a)
  --> ⊢ … ≤ -soft (tau p) (tt x) (1 * tt x + (x.ofLp 2 - Rn a) ^ 2)
  have c : 0≤ dc p j i 1 (Rn a) := by have := O.c0; unfold dc; /-> this : 0 < tc p i  ⊢ 0 ≤ 1 * tc p i + (zc p j - Rn a) ^ 2 -/ positivity
  have d : 0≤ tc p i-ht p i := by unfold tc ht; /-> ⊢ 0 ≤ (gr p (i + 1) ^ 2 + gr p i ^ 2) / 2 - (gr p (i + 1) ^ 2 - gr p i ^ 2) / 2 -/ nlinarith
  refine (NUb (r:=√(1*tt x+(x 2-Rn a)^2+sg^2)) h k P.t (by linarith) (by positivity) (by unfold dl; positivity) (sqrt_le_sqrt (by linarith [(drg (Rn a) zero_le_one h k).1])) ?_).trans_eq (by simp [soft])
  --> ⊢ 1 * (tt x - tc p i) + 2 * (zc p j - Rn a) * (x.ofLp 2 - zc p j) + (x.ofLp 2 - zc p j) ^ 2 = √(1 * tt x + (x.ofLp 2 - Rn a) ^ 2 + sg ^ 2) ^ 2 - √(dc p j i 1 (Rn a) + sg ^ 2) ^ 2
  rw [e,sq_sqrt (by positivity),sq_sqrt (by positivity)]; /-> ⊢ 1 * tt x + (x.ofLp 2 - Rn a) ^ 2 - dc p j i 1 (Rn a) = 1 * tt x + (x.ofLp 2 - Rn a) ^ 2 + sg ^ 2 - (dc p j i 1 (Rn a) + sg ^ 2) -/ ring
lemma Vout {p} (K : KOK) (P : POK p) (x : Space) (h : Rb p^2≤ tt x ∨ x 2≤ -6-Rb p ∨ Rb p+4≤ x 2) : 0≤ V1 p 1000000000000 x := by
  have a : 0≤ Hv p 1000000000000 (sc (gam p) x) := sum_nonneg fun k m => mul_nonneg (P.q k (mem_range.1 m)).1 (kpos2 K (by norm_num) (P.q k (mem_range.1 m)).2 _ _)
  have t0 : 0≤ tt x := by unfold tt; positivity
  have R := P.R; have T := P.t
  --> R : 0 < Rb p;  T : 0 ≤ tau p
  have b : VS p x≤∑ a ∈ range 3, Zn a*((1+tau p)/Rb p) := by
    refine sum_le_sum fun a _ => mul_le_mul_of_nonneg_left ?_ (Zn0 a)
    --> a : ℕ;  x✝ : a ∈ range 3  ⊢ soft (tau p) (tt x) (‖x - axp (Rn a)‖ ^ 2) ≤ (1 + tau p) / Rb p
    obtain ⟨u,v⟩ : -6≤ Rn a ∧ Rn a≤4 := by unfold Rn; /-> ⊢ (-6 ≤ if a = 0 then -5.768 else if a = 1 then 0.104 else 3.023) ∧ (if a = 0 then -5.768 else if a = 1 then 0.104 else 3.023) ≤ 4 -/ split_ifs <;> norm_num
    have : Rb p≤√(‖x-axp (Rn a)‖^2+sg^2) := le_sqrt_of_sq_le (le_add_of_le_of_nonneg (by rw [nax]; rcases h with h|h|h <;> nlinarith [sq_nonneg (x 2-Rn a)]) (sq_nonneg _))
    have e : tt x≤√(‖x-axp (Rn a)‖^2+sg^2)^2 := by rw [sq_sqrt (by positivity),nax]; /-> ⊢ tt x ≤ 1 * tt x + (x.ofLp 2 - Rn a) ^ 2 + sg ^ 2 -/ linarith [sq_nonneg sg,sq_nonneg (x 2-Rn a)]
    unfold soft; generalize √(‖x-axp (Rn a)‖^2+sg^2)=r at *
    --> r : ℝ;  this : Rb p ≤ r;  e : tt x ≤ r ^ 2  ⊢ 1 / r + tau p * tt x / r ^ 3 ≤ (1 + tau p) / Rb p
    have r0 := R.trans_le this
    --> r0 : 0 < r
    calc _ ≤ 1/r+tau p*r^2/r^3 := by gcongr
      _ = (1+tau p)/r := by field_simp
      _ ≤ _ := by gcongr
  norm_num [sum_range_succ,Zn] at b
  --> b : VS p x ≤ 9 * ((1 + tau p) / Rb p) + 5 * ((1 + tau p) / Rb p) + 17 * ((1 + tau p) / Rb p)
  unfold V1; /-> ⊢ 0 ≤ lam p * (Hv p 1000000000000 (sc (gam p) x) - slf 1000000000000 / 2) + mu p - VS p x -/ linear_combination b+P.m+mul_nonneg P.l.le a
lemma gex (n) (g : ℕ → ℝ) {x} (a : g 0< x) (b : x≤ g n) : ∃ i< n, x ∈ Set.Ioc (g i) (g (i+1)) := by
  induction n with
  --> b : x ≤ g 0  ⊢ ∃ i < 0, x ∈ Set.Ioc (g i) (g (i + 1))
  | zero => linarith
  | succ n ih =>
    --> ih : x ≤ g n → ∃ i < n, x ∈ Set.Ioc (g i) (g (i + 1));  b : x ≤ g (n + 1)
    --> ⊢ ∃ i < n + 1, x ∈ Set.Ioc (g i) (g (i + 1))
    by_cases! h : x≤ g n
    --> h : x ≤ g n
    · obtain ⟨i,a,b⟩ := ih h; /-> i : ℕ;  a : i < n;  b : x ∈ Set.Ioc (g i) (g (i + 1)) -/ exact ⟨i,by omega,b⟩
    --> h : g n < x
    exact ⟨n,by omega,h,b⟩
lemma aek {E} [NormedAddCommGroup E] [NormedSpace ℝ E] [MeasurableSpace E] [BorelSpace E] [FiniteDimensional ℝ E] (μ : Measure E) [μ.IsAddHaarMeasure] (f : E → ℝ) (h : IsLinearMap ℝ f) (v) (k : f v≠0) : ∀ᵐ x ∂μ, f x≠0 :=
  measure_eq_zero_iff_ae_notMem.1 (Measure.addHaar_submodule μ (LinearMap.ker (h.mk' f)) fun e => k (Submodule.eq_top_iff'.1 e v))
lemma Vex {p} (K : KOK) (P : POK p) (O : SOK p) : ∃ V, VOK p V ∧ ∀ x, ∃ s, 0< s ∧ V x=V1 p s x := by
  let S : Finset ℝ := insert 1000000000000 (image₂ (sm p) (range nz) (range nx))
  have N : S.Nonempty := insert_nonempty _ _
  refine ⟨fun x => S.sup' N (V1 p · x),⟨Continuous.finset_sup'_apply N fun s _ => V1c p s,fun j a i b θ z r c d => ?_,?_⟩,fun x => ?_⟩
  --> j : ℕ;  a : j < nz;  i : ℕ;  b : i < nx;  θ z r : ℝ;  c : |z - zc p j| ≤ hz p j
  --> d : |r ^ 2 - tc p i| ≤ ht p i  ⊢ vv p j i + LL p j i z r ≤ S.sup' N fun x => V1 p x (cy θ z r)
  · refine le_sup'_of_le _ (mem_insert_of_mem (mem_image₂_of_mem (mem_range.2 a) (mem_range.2 b))) ?_
    --> ⊢ vv p j i + LL p j i z r ≤ V1 p (sm p j i) (cy θ z r)
    have e : tt (cy θ z r)=r^2 := by simp [tt,cy,mul_pow,← mul_add]
    have := Vcell P (O.c j a i b) (cy θ z r) c (by rwa [e])
    --> this : QP (Cf p j i) (tt (cy θ z r) - tc p i) ((cy θ z r).ofLp 2 - zc p j) ≤ lam p * Hv p (sm p j i) (sc (gam p) (cy θ z r)) - VS p (cy θ z r)
    rw [e,show cy θ z r 2=z from rfl] at this; unfold LL V1; /-> this : QP (Cf p j i) (r ^ 2 - tc p i) (z - zc p j) ≤ …  ⊢ vv p j i + (QP (Cf p j i) (r ^ 2 - tc p i) (z - zc p j) + mu p - lam p * slf (sm p j i) / 2 - vv p j i) ≤ lam p * (Hv p (sm p j i) (sc (gam p) (cy θ z r)) - slf (sm p j i) / 2) + mu p - VS p (cy θ z r) -/ linarith
  --> ⊢ ∀ᵐ (x : Space), (∀ c ∈ range NN, x ∉ CS p (c / nx) (c % nx)) → 0 ≤ S.sup' N fun x_1 => V1 p x_1 x
  · filter_upwards [aek volume (fun x : Space => x 0) ⟨by simp,by simp⟩ (ee 0) (by simp [ee])] with x n h
    --> x : Space;  n : x.ofLp 0 ≠ 0;  h : ∀ c ∈ range NN, x ∉ CS p (c / nx) (c % nx)
    refine le_sup'_of_le _ (mem_insert_self _ _) (Vout K P x ?_)
    --> ⊢ Rb p ^ 2 ≤ tt x ∨ x.ofLp 2 ≤ -6 - Rb p ∨ Rb p + 4 ≤ x.ofLp 2
    by_contra! e; obtain ⟨a,b,c⟩ := e
    --> a : tt x < Rb p ^ 2;  b : -6 - Rb p < x.ofLp 2;  c : x.ofLp 2 < Rb p + 4  ⊢ False
    obtain ⟨j,j1,j2⟩ := gex nz (gz p) (P.z0.trans_lt b) (c.le.trans P.z1)
    --> j : ℕ;  j1 : j < nz;  j2 : x.ofLp 2 ∈ Set.Ioc (gz p j) (gz p (j + 1))
    obtain ⟨i,i1,i2⟩ := gex nx (gr p) (x:=√(tt x)) (by rw [P.r0,tt]; positivity) (((sqrt_le_left P.R.le).2 a.le).trans P.r1)
    --> i : ℕ;  i1 : i < nx;  i2 : √(tt x) ∈ Set.Ioc (gr p i) (gr p (i + 1))
    refine h (j*nx+i) (mem_range.2 (by unfold NN; nlinarith only [j1,i1])) ?_
    --> ⊢ x ∈ CS p ((j * nx + i) / nx) ((j * nx + i) % nx)
    rw [(dm i1).1,(dm i1).2]; /-> ⊢ x ∈ CS p j i -/ exact ⟨j2,i2⟩
  --> x : Space  ⊢ ∃ s, 0 < s ∧ (fun x => S.sup' N fun x_1 => V1 p x_1 x) x = V1 p s x
  obtain ⟨s,a,b⟩ := exists_mem_eq_sup' N (V1 p · x)
  --> s : ℝ;  a : s ∈ S;  b : (S.sup' N fun x_1 => V1 p x_1 x) = V1 p s x
  refine ⟨s,?_,b⟩
  --> ⊢ 0 < s
  simp only [S,mem_insert,mem_image₂,mem_range] at a
  --> a : s = 1000000000000 ∨ ∃ a < nz, ∃ b < nx, sm p a b = s
  rcases a with rfl|⟨j,a1,i,b1,rfl⟩; norm_num; /-> j : ℕ;  a1 : j < nz;  i : ℕ;  b1 : i < nx;  b : (S.sup' N fun x_1 => V1 p x_1 x) = V1 p (sm p j i) x  ⊢ 0 < sm p j i -/ exact (O.c j a1 i b1).s
end
section
open Function (update)
lemma slice (i : Fin 30) {w : Space → ℝ} {F : Cfg → ℝ} {a b} (h : HI w a) (k : HI F b) : HI (fun x : Cfg => w (x i)*∫ y, F (update x i y)) (a*b) := by
  have H := k.mp (volume_preserving_piFinSuccAbove (fun _ : Fin 30 => Space) i).symm
  --> H : HI (fun y => F ((MeasurableEquiv.piFinSuccAbove (fun x => Space) i).symm y)) b
  have : HI (fun x : Fin 29 → Space => ∫ y, F (i.insertNth y x)) b := ⟨H.1.integral_prod_right,(integral_prod_symm _ H.1).symm.trans H.2⟩
  refine ((h.prod this).mp (mpS i)).c (fun x => ?_) rfl
  --> x : Fin (29 + 1) → Space
  --> ⊢ … = w (x i, fun k => x (i.succAbove k)).1 * ∫ (y : Space), F (i.insertNth y (x i, fun k => x (i.succAbove k)).2)
  simp only [← Fin.insertNth_removeNth]; /-> ⊢ w (x i) * ∫ (y : Space), F (i.insertNth y (i.removeNth x)) = w (x i) * ∫ (y : Space), F (i.insertNth y fun k => x (i.succAbove k)) -/ rfl
lemma ga0 (x) : 0< ga 1 0 x := by unfold ga G; /-> ⊢ 0 < rexp (-‖x - 0‖ ^ 2 / 1) / √(π * 1) ^ 3 -/ positivity
lemma slice1 (i : Fin 30) {F : Cfg → ℝ} {b} (k : HI F b) : HI (fun x : Cfg => ga 1 0 (x i)*∫ y, F (update x i y)) b := by simpa using slice i (ga1 one_pos 0) k
structure Nice (f : Cfg → ℝ) : Prop where
  s : ContDiff ℝ (⊤:ℕ∞) f
  k : HasCompactSupport f
  p : Pauli 15 f
variable {f : Cfg → ℝ}
lemma Nice.int (N : Nice f) {F : Cfg → ℝ} (c : Continuous F) (z : ∀ x, f x=0 → (∀ i k, DP f i k x=0) → F x=0) : HI F (∫ x, F x) :=
  hi (c.integrable_of_hasCompactSupport (.intro N.k fun x h => z x (image_eq_zero_of_notMem_tsupport h) (by simp [DP,fderiv_of_notMem_tsupport ℝ h])))
lemma Nice.w (N : Nice f) {w : Cfg → ℝ} (c : Continuous w) : HI (fun x => w x*f x^2) (∫ x, w x*f x^2) := N.int (c.mul (N.s.continuous.pow 2)) (by simp +contextual)
lemma Nice.n (N : Nice f) : HI (fun x => f x^2) (∫ x, f x^2) := N.int (N.s.continuous.pow 2) (by simp +contextual)
def TT (f : Cfg → ℝ) (i k) := ∫ x, DP f i k x^2
lemma Nice.t (N : Nice f) (i k) : HI (fun x => DP f i k x^2) (TT f i k) := N.int ((dcont N.s _).pow 2) (by simp +contextual)
def TK (f : Cfg → ℝ) (k) := ∑ i, TT f i k
lemma TK0 (f k) : 0≤ TK f k := by unfold TK TT; /-> ⊢ 0 ≤ ∑ i, ∫ (x : Cfg), DP f i k x ^ 2 -/ positivity
lemma pauli (N : Nice f) (n1 : ∫ x, f x^2=1) {φ : Space → ℝ} (I : Integrable φ) (M : Measurable φ) {C} (B : ∀ x, |φ x|≤ C) :
    ∃ v, HI (fun x : Cfg => ∑ i, ga 1 0 (x i)*(∫ y, φ y*f (update x i y))^2) v ∧ v≤2*∫ x, φ x^2 := by
  have cf := N.s.continuous
  --> cf : Continuous f
  obtain ⟨D,hD⟩ := N.k.exists_bound_of_continuous cf
  --> D : ℝ;  hD : ∀ (x : Cfg), ‖f x‖ ≤ D
  let c (i x) := ∫ y, φ y*f (update x i y)
  have cu (i x y) : c i (update x i y)=c i x := by simp [c]
  have bb (x y) : ‖φ y*f x‖≤‖φ y‖*D := by rw [norm_mul]; gcongr; /-> ⊢ ‖f x‖ ≤ D -/ exact hD _
  have cc (i) : Continuous (c i) := continuous_of_dominated (fun x => by fun_prop) (fun x => .of_forall fun y => bb _ _) (I.norm.mul_const D) (.of_forall fun y => by fun_prop)
  have mc (i) {F : Cfg → ℝ} (h : Integrable F) : Integrable fun x => F x*c i x := h.mul_bdd (cc i).aestronglyMeasurable (.of_forall fun x => norm_integral_le_of_norm_le (I.norm.mul_const D) (.of_forall fun y => bb _ _))
  have mp (i : Fin 30) {F : Cfg → ℝ} (h : Integrable F) : Integrable fun x => φ (x i)*F x := h.bdd_mul (f:=fun x : Cfg => φ (x i)) (M.comp (measurable_pi_apply i)).aestronglyMeasurable (.of_forall fun x => B _)
  have i0 (i) := mp i (cf.integrable_of_hasCompactSupport N.k)
  --> i0 : ∀ (i : Fin 30), Integrable (fun x => φ (x i) * f x) volume
  have i1 (i) : Integrable fun x => φ (x i)*c i x := by simpa using (slice i (hi I) (hi (i0 i))).1
  obtain ⟨b,h1⟩ : ∃ b : Fin 30 → ℝ, ∀ i, HI (fun x => φ (x i)*f x*c i x) (b i) := ⟨_,fun i => hi (mc i (i0 i))⟩
  have h2 (i) : HI (fun x => ga 1 0 (x i)*c i x^2) (b i) := (slice1 i (h1 i)).c (fun x => by simp only [cu,Function.update_self,integral_mul_const,sq]; rfl) rfl
  set n := ∫ x, φ x^2
  --> ⊢ ∃ v, HI (fun x => ∑ i, ga 1 0 (x i) * (∫ (y : Space), φ y * f (update x i y)) ^ 2) v ∧ v ≤ 2 * n
  have h3 (i j : Fin 30) (e : i.val<15 ↔ j.val<15) : HI (fun x => φ (x i)*(φ (x j)*c j x)*c i x) (if i=j then n*b i else 0) := by
    have H := mc i (mp i (i1 j)); refine ⟨H,?_⟩
    --> H : Integrable (fun x => φ (x i) * (φ (x j) * c j x) * c i x) volume
    --> ⊢ ∫ (x : Fin 30 → Space), (fun x => φ (x i) * (φ (x j) * c j x) * c i x) x = if i = j then n * b i else 0
    rw [← (slice1 i (hi H)).2]; split_ifs with k
    --> k : i = j
    --> ⊢ ∫ (x : Cfg), (fun x => ga 1 0 (x i) * ∫ (y : Space), φ (update x i y i) * (φ (update x i y j) * c j (update x i y)) * c i (update x i y)) x = n * b i
    · subst k; rw [← ((h2 i).mul n).2]; congr 1; ext x
      --> e : ↑i < 15 ↔ ↑i < 15;  H : Integrable (fun x => φ (x i) * (φ (x i) * c i x) * c i x) volume;  x : Cfg
      --> ⊢ (fun x => ga 1 0 (x i) * ∫ (y : Space), φ (update x i y i) * (φ (update x i y i) * c i (update x i y)) * c i (update x i y)) x = (fun x => n * (ga 1 0 (x i) * c i x ^ 2)) x
      simp only [cu,Function.update_self,← mul_assoc,integral_mul_const,n,sq]; /-> ⊢ (ga 1 0 (x i) * ∫ (a : Space), φ a * φ a) * c i x * c i x = (∫ (x : Space), φ x * φ x) * ga 1 0 (x i) * c i x * c i x -/ ring
    --> k : ¬i = j
    --> ⊢ ∫ (x : Cfg), (fun x => ga 1 0 (x i) * ∫ (y : Space), φ (update x i y i) * (φ (update x i y j) * c j (update x i y)) * c i (update x i y)) x = 0
    have z (x) : ∫ y, φ y*c j (update x i y)=0 := by
      simp only [c,← integral_const_mul,← mul_assoc]
      --> ⊢ ∫ (y : Space) (a : Space), φ y * φ a * f (update (update x i y) j a) = 0
      have s := integral_integral_swap (f:=fun y z => φ y*φ z*f (update (update x i y) j z)) ((I.mul_prod I).mul_bdd (Continuous.aestronglyMeasurable (by fun_prop)) (.of_forall fun _ => hD _))
      --> s : ∫ (x_1 : Space), ∫ (y : Space), φ x_1 * φ y * f (update (update x i x_1) j y) ∂volume ∂volume = ∫ (y : Space), ∫ (x_1 : Space), φ x_1 * φ y * f (update (update x i x_1) j y) ∂volume ∂volume
      have t (y z) : φ z*φ y*f (update (update x i z) j y)= -(φ y*φ z*f (update (update x i y) j z)) := by
        rw [← mul_neg,← N.p i j k e,mul_comm (φ z)]; congr 2; funext l; simp only [Function.comp,Function.update_apply,Equiv.swap_apply_def]; /-> l : Fin 30  ⊢ (if l = j then y else if l = i then z else x l) = if (if l = i then j else if l = j then i else l) = j then z else if (if l = i then j else if l = j then i else l) = i then y else x (if l = i then j else if l = j then i else l) -/ grind
      conv_rhs at s => enter [2,y,2,z]; rw [t]
      --> s : … = ∫ (y : Space), ∫ (z : Space), -(φ y * φ z * f (update (update x i y) j z)) ∂volume ∂volume
      simp only [integral_neg] at s; /-> s : … = -∫ (x_1 : Space), ∫ (y : Space), φ x_1 * φ y * f (update (update x i x_1) j y) ∂volume ∂volume -/ linarith
    refine integral_eq_zero_of_ae (.of_forall fun x => ?_)
    --> x : Cfg
    --> ⊢ (fun x => ga 1 0 (x i) * ∫ (y : Space), φ (update x i y i) * (φ (update x i y j) * c j (update x i y)) * c i (update x i y)) x = 0 x
    simp [cu,Function.update_of_ne (Ne.symm k),mul_left_comm _ (φ (x j)),integral_mul_const,integral_const_mul,z]
  have n0 : 0≤ n := by positivity
  have key (S : Finset (Fin 30)) (e : ∀ i ∈ S, ∀ j ∈ S, (i.val<15 ↔ j.val<15)) : ∑ i ∈ S, b i≤ n := by
    have q (t : ℝ) := (((N.n.mul (t^2)).sub ((HI.sum S fun i _ => h1 i).mul (2*t))).add (HI.sum S fun i a => HI.sum S fun j b => h3 i j (e i a j b))).pos fun x => by
      --> t : ℝ;  x : Cfg
      --> ⊢ 0 ≤ t ^ 2 * f x ^ 2 - 2 * t * ∑ i ∈ S, φ (x i) * f x * c i x + ∑ i ∈ S, ∑ i_1 ∈ S, φ (x i) * (φ (x i_1) * c i_1 x) * c i x
      refine (sq_nonneg (t*f x-∑ i ∈ S, φ (x i)*c i x)).trans_eq ?_
      --> ⊢ (t * f x - ∑ i ∈ S, φ (x i) * c i x) ^ 2 = …
      rw [sub_sq,sq (∑ _ ∈ _, _),sum_mul_sum,mul_pow]; simp only [mul_sum]; /-> ⊢ t ^ 2 * f x ^ 2 - ∑ i ∈ S, 2 * (t * f x) * (φ (x i) * c i x) + ∑ i ∈ S, ∑ j ∈ S, φ (x i) * c i x * (φ (x j) * c j x) = t ^ 2 * f x ^ 2 - ∑ i ∈ S, 2 * t * (φ (x i) * f x * c i x) + … -/ congr! 3 <;> ring
    --> q : ∀ (t : ℝ), 0 ≤ (t ^ 2 * ∫ (x : Cfg), f x ^ 2) - 2 * t * ∑ i ∈ S, b i + ∑ i ∈ S, ∑ i_1 ∈ S, if i = i_1 then n * b i else 0
    have := q (∑ i ∈ S, b i)
    --> this : 0 ≤ ((∑ i ∈ S, b i) ^ 2 * ∫ (x : Cfg), f x ^ 2) - (2 * ∑ i ∈ S, b i) * ∑ i ∈ S, b i + ∑ i ∈ S, ∑ i_1 ∈ S, if i = i_1 then n * b i else 0
    simp +contextual only [n1,sum_ite_eq,if_true] at this; rw [← mul_sum] at this
    --> this : 0 ≤ (∑ i ∈ S, b i) ^ 2 * 1 - (2 * ∑ i ∈ S, b i) * ∑ i ∈ S, b i + n * ∑ i ∈ S, b i
    by_contra! h; /-> h : n < ∑ i ∈ S, b i  ⊢ False -/ nlinarith only [this,h,n0]
  refine ⟨_,HI.all h2,?_⟩
  --> ⊢ ∑ i, b i ≤ 2 * n
  rw [← sum_filter_add_sum_filter_not univ (fun i : Fin 30 => i.val<15),two_mul]
  --> ⊢ ∑ x with ↑x < 15, b x + ∑ x with ¬↑x < 15, b x ≤ n + n
  apply add_le_add <;> apply key <;> simp only [mem_filter] <;> tauto
lemma HI.bsum {ι} {s : Finset ι} {F : ι → Cfg → ℝ} {b : ι → ℝ} (h : ∀ i ∈ s, ∃ v, HI (F i) v ∧ v≤ b i) : ∃ v, HI (fun x => ∑ i ∈ s, F i x) v ∧ v≤∑ i ∈ s, b i := by
  choose! v a b using h; /-> v : ι → ℝ;  a : ∀ i ∈ s, HI (F i) (v i);  b : ∀ i ∈ s, v i ≤ b✝ i  ⊢ ∃ v, HI (fun x => ∑ i ∈ s, F i x) v ∧ v ≤ ∑ i ∈ s, b✝ i -/ exact ⟨_,HI.sum s a,sum_le_sum b⟩
lemma aei (i : Fin 30) (A : Space) : ∀ᵐ x : Cfg, x i≠A := Measure.ae_eval_ne (fun _ : Fin 30 => (volume : Measure Space)) i A
lemma hardy (N : Nice f) (i A) : ∃ v, HI (fun x => 1/‖x i-A‖^2*f x^2) v ∧ v≤4*∑ k, TT f i k := by
  have cf := N.s.continuous
  --> cf : Continuous f
  have cd (i k) : Continuous (DP f i k) := dcont N.s _
  have I {e : ℝ} (h : 0< e) := N.w (w:=fun x => 1/(‖x i-A‖^2+e)) (by fun_prop (disch := intro x; /-> e : ℝ;  h : 0 < e;  x : Cfg  ⊢ ‖x i - A‖ ^ 2 + e ≠ 0 -/ positivity))
  --> I : ∀ {e : ℝ}, 0 < e → HI (fun x => 1 / (‖x i - A‖ ^ 2 + e) * f x ^ 2) (∫ (x : Cfg), 1 / (‖x i - A‖ ^ 2 + e) * f x ^ 2)
  have B {e : ℝ} (h : 0< e) : ∫ x, 1/(‖x i-A‖^2+e)*f x^2≤4*∑ k, TT f i k := by
    let X (k) (x : Cfg) := (x i k-A k)/(‖x i-A‖^2+e)
    let Y (k) (x : Cfg) := (1/(‖x i-A‖^2+e)-2*X k x^2)*f x^2+X k x*(2*f x*DP f i k x)
    have cX (k) : Continuous (X k) := by unfold X; /-> ⊢ Continuous fun x => ((x i).ofLp k - A.ofLp k) / (‖x i - A‖ ^ 2 + e) -/ fun_prop (disch := intro x; /-> x : Cfg  ⊢ ‖x i - A‖ ^ 2 + e ≠ 0 -/ positivity)
    have Z (k) : HI (Y k) 0 := by
      have y := (N.int (F:=Y k) (by unfold Y; fun_prop (disch := intro x; positivity)) (by simp +contextual [Y])).1
      --> y : Integrable (Y k) volume
      have := integral_bilinear_hasLineDerivAt_right_eq_neg_left_of_integrable (μ:=volume) (B:=ContinuousLinearMap.mul ℝ ℝ) (f:=fun _ : Cfg => (1:ℝ)) (f':=fun _ => 0) (g:=fun x => X k x*f x^2) (g':=Y k) (v:=Pi.single i (ee k)) (by simp) (by simpa using y) (by simpa using (N.w (cX k)).1) (fun x _ => hasDerivAt_const _ _) (fun x _ => by
        --> x : Cfg;  x✝ : x ∈ tsupport fun x => 1
        --> ⊢ HasLineDerivAt ℝ (fun x => X k x * f x ^ 2) (Y k x) x (Pi.single i (ee k))
        refine ((((((hasDerivAt_id' 0).const_add (x i k)).sub_const (A k)).fun_div ((nsqD (x i) A k).add_const e) (by positivity)).fun_mul ((dline (sdiff' N.s) x (Pi.single i (ee k))).fun_pow 2)).congr_of_eventuallyEq (.of_forall fun t => by simp [X,ee])).congr_deriv ?_
        --> ⊢ (1 * (‖x i + 0 • ee k - A‖ ^ 2 + e) - ((x i).ofLp k + 0 - A.ofLp k) * (2 * ((x i).ofLp k - A.ofLp k))) / (‖x i + 0 • ee k - A‖ ^ 2 + e) ^ 2 * f (x + 0 • Pi.single i (ee k)) ^ 2 + ((x i).ofLp k + 0 - A.ofLp k) / (‖x i + 0 • ee k - A‖ ^ 2 + e) * (↑2 * f (x + 0 • Pi.single i (ee k)) ^ (2 - 1) * (fderiv ℝ f x) (Pi.single i (ee k))) = Y k x
        simp [Y,X,DP]; left; /-> ⊢ (‖x i - A‖ ^ 2 + e - ((x i).ofLp k - A.ofLp k) * (2 * ((x i).ofLp k - A.ofLp k))) / (‖x i - A‖ ^ 2 + e) ^ 2 = (‖x i - A‖ ^ 2 + e)⁻¹ - 2 * (((x i).ofLp k - A.ofLp k) / (‖x i - A‖ ^ 2 + e)) ^ 2 -/ field_simp)
      --> this : ∫ (x : Cfg), ((ContinuousLinearMap.mul ℝ ℝ) 1) (Y k x) = -∫ (x : Cfg), ((ContinuousLinearMap.mul ℝ ℝ) 0) (X k x * f x ^ 2)
      exact ⟨y,by simpa using this⟩
    refine ((I h).le (((HI.all (N.t i)).mul 4).add ((HI.all Z).mul 2)) fun x => ?_).trans (by simp)
    --> x : Cfg  ⊢ 1 / (‖x i - A‖ ^ 2 + e) * f x ^ 2 ≤ 4 * ∑ i_1, DP f i i_1 x ^ 2 + 2 * ∑ i, Y i x
    have : X 0 x^2+X 1 x^2+X 2 x^2≤1/(‖x i-A‖^2+e) := by simp only [X]; field_simp; /-> ⊢ ((x i).ofLp 0 - A.ofLp 0) ^ 2 + ((x i).ofLp 1 - A.ofLp 1) ^ 2 + ((x i).ofLp 2 - A.ofLp 2) ^ 2 ≤ ‖x i - A‖ ^ 2 + e -/ simp [nsq,h.le]
    have q (k) := sq_nonneg (2*DP f i k x+X k x*f x)
    --> q : ∀ (k : Fin 3), 0 ≤ (2 * DP f i k x + X k x * f x) ^ 2
    simp only [Fin.sum_univ_three,Y]; /-> ⊢ 1 / (‖x i - A‖ ^ 2 + e) * f x ^ 2 ≤ 4 * (DP f i 0 x ^ 2 + DP f i 1 x ^ 2 + DP f i 2 x ^ 2) + 2 * ((1 / (‖x i - A‖ ^ 2 + e) - 2 * X 0 x ^ 2) * f x ^ 2 + X 0 x * (2 * f x * DP f i 0 x) + ((1 / (‖x i - A‖ ^ 2 + e) - 2 * X 1 x ^ 2) * f x ^ 2 + X 1 x * (2 * f x * DP f i 1 x)) + ((1 / (‖x i - A‖ ^ 2 + e) - 2 * X 2 x ^ 2) * f x ^ 2 + X 2 x * (2 * f x * DP f i 2 x))) -/ linear_combination q 0+q 1+q 2+5*f x^2*this
  let F (n : ℕ) (x : Cfg) := 1/(‖x i-A‖^2+1/(n+1))*f x^2
  have p (n : ℕ) : (0:ℝ)<1/(n+1) := by positivity
  have m (x) : Monotone (F · x) := fun a b h => by simp only [F]; /-> x : Cfg;  a b : ℕ;  h : a ≤ b  ⊢ 1 / (‖x i - A‖ ^ 2 + 1 / (↑a + 1)) * f x ^ 2 ≤ 1 / (‖x i - A‖ ^ 2 + 1 / (↑b + 1)) * f x ^ 2 -/ gcongr
  have t : ∀ᵐ x, Tendsto (F · x) atTop (𝓝 (1/‖x i-A‖^2*f x^2)) := by
    filter_upwards [aei i A] with x h
    --> x : Cfg;  h : x i ≠ A
    exact (tendsto_const_nhds.div (by simpa using (tendsto_one_div_add_atTop_nhds_zero_nat (𝕜:=ℝ)).const_add (‖x i-A‖^2)) (by simpa [sub_eq_zero])).mul_const _
  have J : Integrable fun x => 1/‖x i-A‖^2*f x^2 := by
    refine ⟨Measurable.aestronglyMeasurable (by fun_prop),(hasFiniteIntegral_iff_ofReal (.of_forall fun x => by positivity)).2 (lt_of_le_of_lt (b:=.ofReal (4*∑ k, TT f i k)) ?_ ENNReal.ofReal_lt_top)⟩
    --> ⊢ ∫⁻ (a : Cfg), ENNReal.ofReal (1 / ‖a i - A‖ ^ 2 * f a ^ 2) ≤ ENNReal.ofReal (4 * ∑ k, TT f i k)
    refine le_of_tendsto' (lintegral_tendsto_of_tendsto_of_monotone (f:=fun n x => .ofReal (F n x)) (fun n => (I (p n)).1.aemeasurable.ennreal_ofReal) (.of_forall fun x => ENNReal.ofReal_mono.comp (m x)) (t.mono fun x => ENNReal.tendsto_ofReal)) fun n => ?_
    --> n : ℕ  ⊢ ∫⁻ (x : Cfg), ENNReal.ofReal (F n x) ≤ ENNReal.ofReal (4 * ∑ k, TT f i k)
    rw [← ofReal_integral_eq_lintegral_ofReal (I (p n)).1 (.of_forall fun x => by positivity)]; /-> ⊢ ENNReal.ofReal (∫ (x : Cfg), 1 / (‖x i - A‖ ^ 2 + 1 / (↑n + 1)) * f x ^ 2) ≤ ENNReal.ofReal (4 * ∑ k, TT f i k) -/ exact ENNReal.ofReal_le_ofReal (B (p n))
  exact ⟨_,hi J,le_of_tendsto' (integral_tendsto_of_tendsto_of_monotone (fun n => (I (p n)).1) J (.of_forall m) t) fun n => B (p n)⟩
def Hd (x : Space) := ∑ a ∈ range 3, Zn a*(1/‖x-axp (Rn a)‖^2)
lemma hardy2 (N : Nice f) : ∃ v, HI (fun x => (∑ i, Hd (x i))*f x^2) v ∧ v≤124*(TK f 0+TK f 1+TK f 2) := by
  choose v a b using hardy N
  --> v : Fin 30 → Space → ℝ
  --> a : ∀ (i : Fin 30) (A : Space), HI (fun x => 1 / ‖x i - A‖ ^ 2 * f x ^ 2) (v i A)
  --> b : ∀ (i : Fin 30) (A : Space), v i A ≤ 4 * ∑ k, TT f i k
  refine ⟨_,(HI.all fun i => HI.sum (range 3) fun n _ => (a i (axp (Rn n))).mul (Zn n)).c (fun x => by simp only [Hd,sum_mul,mul_assoc]) rfl,?_⟩
  --> ⊢ ∑ i, ∑ i_1 ∈ range 3, Zn i_1 * v i (axp (Rn i_1)) ≤ 124 * (TK f 0 + TK f 1 + TK f 2)
  simp only [TK,← sum_add_distrib,mul_sum]; refine sum_le_sum fun i _ => ?_
  --> i : Fin 30;  x✝ : i ∈ univ
  --> ⊢ ∑ i_1 ∈ range 3, Zn i_1 * v i (axp (Rn i_1)) ≤ 124 * (TT f i 0 + TT f i 1 + TT f i 2)
  have b (n) := b i (axp (Rn n)); simp only [Fin.sum_univ_three] at b; norm_num [sum_range_succ,Zn]; /-> b : ∀ (n : ℕ), v i (axp (Rn n)) ≤ 4 * (TT f i 0 + TT f i 1 + TT f i 2)  ⊢ 9 * v i (axp (Rn 0)) + 5 * v i (axp (Rn 1)) + 17 * v i (axp (Rn 2)) ≤ 124 * (TT f i 0 + TT f i 1 + TT f i 2) -/ linarith [b 0,b 1,b 2]
lemma Nice.dom (N : Nice f) {w : Cfg → ℝ} {v} (h : HI (fun x => w x*∏ i, ga 1 0 (x i)) v) : HI (fun x => w x*f x^2) (∫ x, w x*f x^2) := by
  have p (x : Cfg) : ∏ i, ga 1 0 (x i)≠0 := (prod_pos fun _ _ => ga0 _).ne'
  have := (gaS 1 0).continuous
  --> this : Continuous (ga 1 0)
  have c : Continuous fun x => f x^2/∏ i, ga 1 0 (x i) := (N.s.continuous.pow 2).div (by fun_prop) p
  obtain ⟨C,b⟩ := c.bounded_above_of_compact_support (.intro N.k fun x h => by simp [image_eq_zero_of_notMem_tsupport h])
  --> C : ℝ;  b : ∀ (x : Cfg), ‖f x ^ 2 / ∏ i, ga 1 0 (x i)‖ ≤ C
  exact hi ((h.1.mul_bdd c.aestronglyMeasurable (.of_forall b)).congr (.of_forall fun x => by have := p x; /-> x : Cfg;  this : ∏ i, ga 1 0 (x i) ≠ 0  ⊢ (fun x => (w x * ∏ i, ga 1 0 (x i)) * (f x ^ 2 / ∏ i, ga 1 0 (x i))) x = (fun x => w x * f x ^ 2) x -/ field_simp))
lemma Nice.W (N : Nice f) : HI (fun x => Wp x*f x^2) (mean Wp f) :=
  N.dom ((HI.all fun i => HI.sum (Iio i) fun j h => twob i j (mem_Iio.1 h).ne (fun _ => ga1 one_pos 0) (conv2 one_pos one_pos 0 0)).c (fun x => by
    --> ⊢ Wp x * ∏ i, ga 1 0 (x i) = ∑ i, ∑ i_1 < i, ga 1 0 (x i, x i_1).1 * (ga 1 0 (x i, x i_1).2 * (1 / ‖(x i, x i_1).1 - (x i, x i_1).2‖)) * ∏ l ∈ (univ.erase i).erase i_1, ga 1 0 (x l)
    simp only [Wp,sum_mul]; refine sum_congr rfl fun i _ => sum_congr rfl fun j h => ?_
    --> i : Fin 30;  x✝ : i ∈ univ;  j : Fin 30;  h : j ∈ Iio i
    --> ⊢ 1 / ‖x i - x j‖ * ∏ i, ga 1 0 (x i) = ga 1 0 (x i) * (ga 1 0 (x j) * (1 / ‖x i - x j‖)) * ∏ l ∈ (univ.erase i).erase j, ga 1 0 (x l)
    rw [← mul_prod_erase univ _ (mem_univ i),← mul_prod_erase (univ.erase i) _ (mem_erase.2 ⟨(mem_Iio.1 h).ne,mem_univ j⟩)]; ring) rfl)
lemma Nice.V (N : Nice f) : HI (fun x => Vt x*f x^2) (mean Vt f) :=
  hi ((N.W.sub (N.dom (w:=fun x => ∑ i, Vn (x i)) ((HI.all fun i => HI.sum (range 3) fun n _ => (oneb i (fun _ => ga1 one_pos 0) (conv0 one_pos 0 (axp (Rn n)))).mul (Zn n)).c (fun x => by
    --> ⊢ (∑ i, Vn (x i)) * ∏ i, ga 1 0 (x i) = ∑ i, ∑ i_1 ∈ range 3, Zn i_1 * (ga 1 0 (x i) * (1 / ‖x i - axp (Rn i_1)‖) * ∏ l ∈ univ.erase i, ga 1 0 (x l))
    simp only [Vn,sum_mul]; refine sum_congr rfl fun i _ => sum_congr rfl fun j h => ?_
    --> i : Fin 30;  x✝ : i ∈ univ;  j : ℕ;  h : j ∈ range 3
    --> ⊢ Zn j * (1 / ‖x i - axp (Rn j)‖) * ∏ i, ga 1 0 (x i) = Zn j * (ga 1 0 (x i) * (1 / ‖x i - axp (Rn j)‖) * ∏ i ∈ univ.erase i, ga 1 0 (x i))
    rw [← mul_prod_erase univ _ (mem_univ i)]; ring) rfl))).c (fun x => by rw [Vt,sub_mul]) rfl).1
def En (f : Cfg → ℝ) := (TK f 0+TK f 1+TK f 2)/2+mean Vt f
abbrev SY := molecule 30 15 nuclei
def GE := SY.groundEnergy-nuclearRepulsion nuclei
lemma nice (h : SY.IsState f) : Nice f := ⟨h.1,h.2.1,h.2.2.1⟩
def ed (f : Cfg → ℝ) (x) := (∑ i, ∑ k, DP f i k x^2)/2+Vt x*f x^2
lemma Nice.E (N : Nice f) : HI (ed f) (En f) := (((HI.all fun i => HI.all (N.t i)).mul (1/2)).add N.V).c (fun x => by unfold ed; ring) (by simp only [En,TK,Fin.sum_univ_three,sum_add_distrib]; /-> ⊢ (∑ i, TT f i 0 + ∑ i, TT f i 1 + ∑ i, TT f i 2) / 2 + mean Vt f = 1 / 2 * (∑ x, TT f x 0 + ∑ x, TT f x 1 + ∑ x, TT f x 2) + mean Vt f -/ ring)
lemma enE (h : SY.IsState f) : SY.energy f=En f+nuclearRepulsion nuclei := by
  refine (((nice h).E.add ((nice h).n.mul (nuclearRepulsion nuclei))).c (fun x => ?_) (by rw [h.2.2.2,mul_one])).2
  --> x : Cfg
  --> ⊢ kinetic SY.mass f x + SY.potential x * f x ^ 2 = ed f x + nuclearRepulsion nuclei * f x ^ 2
  have : coulomb nuclei x=Vt x := by
    rw [coulomb,sum_sub_distrib]; refine congrArg₂ _ rfl (sum_congr rfl fun i _ => ?_)
    --> i : Fin 30;  x✝ : i ∈ univ  ⊢ (List.map (fun n => n.1 / ‖x i - n.2‖) nuclei).sum = Vn (x i)
    simp [nuclei,Vn,sum_range_succ,Zn,Rn,axp]; /-> ⊢ 9 / ‖x i - !₂[0, 0, -5.768]‖ + (5 / ‖x i - !₂[0, 0, 0.104]‖ + 17 / ‖x i - !₂[0, 0, 3.023]‖) = 9 * ‖x i - !₂[0, 0, -5.768]‖⁻¹ + 5 * ‖x i - !₂[0, 0, 0.104]‖⁻¹ + 17 * ‖x i - !₂[0, 0, 3.023]‖⁻¹ -/ ring
  simp only [SY,molecule,kinetic,this,ed,DP,ee,← sum_div]; /-> ⊢ (∑ i, ∑ i_1, (fderiv ℝ f x) (Pi.single i (EuclideanSpace.single i_1 1)) ^ 2) / (2 * 1) + (Vt x + nuclearRepulsion nuclei) * f x ^ 2 = (∑ i, ∑ k, (fderiv ℝ f x) (Pi.single i (EuclideanSpace.single k 1)) ^ 2) / 2 + Vt x * f x ^ 2 + nuclearRepulsion nuclei * f x ^ 2 -/ ring
lemma GEle (h : SY.IsState f) : GE≤ En f := by
  rw [GE,sub_le_iff_le_add,← enE h]; refine csInf_le ⟨-93000+nuclearRepulsion nuclei,?_⟩ ⟨f,h,rfl⟩
  --> ⊢ -93000 + nuclearRepulsion nuclei ∈ lowerBounds (SY.energy '' {ψ | SY.IsState ψ})
  rintro _ ⟨f,h,rfl⟩; have N := nice h
  --> h✝ : SY.IsState f✝;  f : (Fin 30 → Space) → ℝ;  h : f ∈ {ψ | SY.IsState ψ};  N : Nice f
  --> ⊢ -93000 + nuclearRepulsion nuclei ≤ SY.energy f
  obtain ⟨v,a,b⟩ := hardy2 N
  --> v : ℝ;  a : HI (fun x => (∑ i, Hd (x i)) * f x ^ 2) v;  b : v ≤ 124 * (TK f 0 + TK f 1 + TK f 2)
  have := ((N.V.add (a.mul (1/248))).add (N.n.mul 93000)).pos fun x => by
    --> x : Cfg  ⊢ 0 ≤ Vt x * f x ^ 2 + 1 / 248 * ((∑ i, Hd (x i)) * f x ^ 2) + 93000 * f x ^ 2
    have w : 0≤ Wp x := by unfold Wp; /-> ⊢ 0 ≤ ∑ i, ∑ j < i, 1 / ‖x i - x j‖ -/ positivity
    have := sum_le_sum (s:=univ) fun i _ => show Vn (x i)≤ Hd (x i)/248+3100 by
      have q (a) := sq_nonneg (‖x i-axp (Rn a)‖⁻¹-124)
      --> q : ∀ (a : ℕ), 0 ≤ (‖x i - axp (Rn a)‖⁻¹ - 124) ^ 2
      norm_num [Vn,Hd,sum_range_succ,Zn]; /-> ⊢ 9 * ‖x i - axp (Rn 0)‖⁻¹ + 5 * ‖x i - axp (Rn 1)‖⁻¹ + 17 * ‖x i - axp (Rn 2)‖⁻¹ ≤ (9 * (‖x i - axp (Rn 0)‖ ^ 2)⁻¹ + 5 * (‖x i - axp (Rn 1)‖ ^ 2)⁻¹ + 17 * (‖x i - axp (Rn 2)‖ ^ 2)⁻¹) / 248 + 3100 -/ linear_combination (9*q 0+5*q 1+17*q 2)/248
    --> this : ∑ i, Vn (x i) ≤ ∑ i, (Hd (x i) / 248 + 3100)
    simp only [sum_add_distrib,← sum_div,sum_const,card_univ,Fintype.card_fin,nsmul_eq_mul] at this
    --> this : ∑ i, Vn (x i) ≤ (∑ i, Hd (x i)) / 248 + ↑30 * 3100
    unfold Vt; /-> ⊢ 0 ≤ (Wp x - ∑ i, Vn (x i)) * f x ^ 2 + 1 / 248 * ((∑ i, Hd (x i)) * f x ^ 2) + 93000 * f x ^ 2 -/ linear_combination f x^2*(w+this)
  --> this : 0 ≤ mean Vt f + 1 / 248 * v + 93000 * ∫ (x : Cfg), f x ^ 2
  rw [h.2.2.2] at this; rw [enE h,En]; /-> this : 0 ≤ mean Vt f + 1 / 248 * v + 93000 * 1  ⊢ -93000 + nuclearRepulsion nuclei ≤ (TK f 0 + TK f 1 + TK f 2) / 2 + mean Vt f + nuclearRepulsion nuclei -/ linarith
lemma Nice.st (N : Nice f) (p : 0<∫ x, f x^2) : ∃ g, SY.IsState g ∧ En g=En f/∫ x, f x^2 := by
  obtain ⟨c,e⟩ : ∃ c : ℝ, c^2=(∫ x, f x^2)⁻¹ := ⟨_,sq_sqrt (by positivity)⟩
  refine ⟨fun x => c*f x,⟨contDiff_const.mul N.s,N.k.mul_left,fun i j a b x => by simp [N.p i j a b],by simp only [mul_pow,integral_const_mul,e,inv_mul_cancel₀ p.ne']⟩,?_⟩
  --> ⊢ (En fun x => c * f x) = En f / ∫ (x : Cfg), f x ^ 2
  have d (i k x) : DP (fun x => c*f x) i k x=c*DP f i k x := by simp [DP,fderiv_const_mul (sdiff' N.s x)]
  simp only [En,TK,TT,mean,d,mul_pow,mul_left_comm (Vt _),integral_const_mul,← mul_sum,e]; ring
lemma Nice.hom (N : Nice f) (p : 0<∫ x, f x^2) : GE*(∫ x, f x^2)≤ En f := by
  obtain ⟨g,a,b⟩ := N.st p; rw [← le_div_iff₀ p,← b]; /-> g : (Fin 30 → Space) → ℝ;  a : SY.IsState g;  b : En g = En f / ∫ (x : Cfg), f x ^ 2  ⊢ GE ≤ En g -/ exact GEle a
lemma upper (B : ∀ a< nb, 0< bw a) (N : ∀ s<2, ∀ i<15, 0< nr s i) : (∃ g, SY.IsState g) ∧ GE≤ E1+E2 := by
  obtain ⟨f,n,v,t,S,P,n0,hn,hT,hv,e⟩ := trial B N
  --> f : Cfg → ℝ;  n v : ℝ;  t : Fin 30 → Fin 3 → ℝ;  S : ContDiff ℝ (↑⊤) f;  P : Pauli 15 f;  n0 : 0 < n
  --> hn : HI (fun x => f x ^ 2) n;  hT : ∀ (i : Fin 30) (k : Fin 3), HI (fun x => DP f i k x ^ 2) (t i k)
  --> hv : HI (fun x => Vt x * f x ^ 2) v;  e : (∑ i, ∑ k, t i k) / 2 + v = n * (E1 + E2)
  let b : ContDiffBump (0:Space) := ⟨1,2,one_pos,one_lt_two⟩
  obtain ⟨c,cs,ck,c1,cp⟩ : ∃ c : Cfg → ℝ, ContDiff ℝ (⊤:ℕ∞) c ∧ HasCompactSupport c ∧ c 0=1 ∧ ∀ (σ : PM) x, c (x ∘ σ)=c x := by
    refine ⟨fun x => ∏ i, b (x i),contDiff_prod fun i _ => b.contDiff.comp (contDiff_apply _ _ i),.intro (isCompact_univ_pi fun _ => b.hasCompactSupport) fun x h => ?_,prod_eq_one fun i _ => b.one_of_mem_closedBall (by simp [b]),fun σ x => Equiv.prod_comp σ fun i => b (x i)⟩
    --> x : Cfg;  h : x ∉ Set.univ.pi fun x => tsupport ↑b  ⊢ ∏ i, ↑b (x i) = 0
    rw [Set.mem_univ_pi,not_forall] at h; obtain ⟨i,h⟩ := h; /-> i : Fin 30;  h : x i ∉ tsupport ↑b -/ exact prod_eq_zero (mem_univ i) (image_eq_zero_of_notMem_tsupport h)
  let g (e : ℝ) (x) := c (e • x)*f x
  have gs (e : ℝ) : ContDiff ℝ (⊤:ℕ∞) (g e) := (cs.comp (contDiff_const_smul e)).mul S
  have gN (e) (h : 0< e) : Nice (g e) := ⟨gs e,(ck.comp_smul h.ne').mul_right,fun i j a b x => by simp only [g,P i j a b,← cp (Equiv.swap i j) (e • x),mul_neg]; /-> e : ℝ;  h : 0 < e;  i j : Fin 30;  a : i ≠ j;  b : ↑i < 15 ↔ ↑j < 15;  x : Fin 30 → Space  ⊢ -(c (e • x ∘ ⇑(Equiv.swap i j)) * f x) = -(c ((e • x) ∘ ⇑(Equiv.swap i j)) * f x) -/ rfl⟩
  have gd (e i k x) : DP (g e) i k x=c (e • x)*DP f i k x+e*DP c i k (e • x)*f x := by
    have : HasFDerivAt (g e) _ x := ((sdiff' cs _).hasFDerivAt.comp x ((hasFDerivAt_id x).const_smul e)).mul (sdiff' S x).hasFDerivAt
    --> this : HasFDerivAt (g e) ((c ∘ (e • id)) x • fderiv ℝ f x + f x • fderiv ℝ c ((e • id) x) ∘SL (e • ContinuousLinearMap.id ℝ Cfg)) x
    simp [DP,this.fderiv]; /-> ⊢ f x * (e * (fderiv ℝ c (e • x)) (Pi.single i (ee k))) = e * (fderiv ℝ c (e • x)) (Pi.single i (ee k)) * f x -/ ring
  have L {a b F : Cfg → ℝ} {v} (ca : Continuous a) (cb : Continuous b) (k : HasCompactSupport a) (h : HI F v) : ∃ w : ℝ → ℝ, (∀ e, HI (fun x => a (e • x)*b (e • x)*F x) (w e)) ∧ Continuous w ∧ w 0=a 0*b 0*v := by
    obtain ⟨C,B⟩ := (ca.mul cb).bounded_above_of_compact_support k.mul_right
    --> C : ℝ;  B : ∀ (x : Cfg), ‖(a * b) x‖ ≤ C
    have I (e : ℝ) : Integrable fun x => a (e • x)*b (e • x)*F x := h.1.bdd_mul (Continuous.aestronglyMeasurable (by fun_prop)) (.of_forall fun x => B _)
    exact ⟨_,fun e => hi (I e),continuous_of_dominated (fun e => (I e).1) (fun e => .of_forall fun x => norm_mul_le_of_le (B _) le_rfl) (h.1.norm.const_mul C) (.of_forall fun x => by fun_prop),by simp [integral_const_mul,h.2]⟩
  have cc := cs.continuous
  --> cc : Continuous c
  have L0 {F v} (h : HI F v) := L cc cc ck h
  --> L0 : ∀ {F : Cfg → ℝ} {v : ℝ}, HI F v → ∃ w, (∀ (e : ℝ), HI (fun x => c (e • x) * c (e • x) * F x) (w e)) ∧ Continuous w ∧ w 0 = c 0 * c 0 * v
  obtain ⟨n',a1,a2,a3⟩ := L0 hn
  --> n' : ℝ → ℝ;  a1 : ∀ (e : ℝ), HI (fun x => c (e • x) * c (e • x) * f x ^ 2) (n' e);  a2 : Continuous n'
  --> a3 : n' 0 = c 0 * c 0 * n
  obtain ⟨v',b1,b2,b3⟩ := L0 hv
  --> v' : ℝ → ℝ;  b1 : ∀ (e : ℝ), HI (fun x => c (e • x) * c (e • x) * (Vt x * f x ^ 2)) (v' e)
  --> b2 : Continuous v';  b3 : v' 0 = c 0 * c 0 * v
  choose t' t1 t2 t3 using fun i k => L0 (hT i k)
  --> t' : Fin 30 → Fin 3 → ℝ → ℝ
  --> t1 : ∀ (i : Fin 30) (k : Fin 3) (e : ℝ), HI (fun x => c (e • x) * c (e • x) * DP f i k x ^ 2) (t' i k e)
  --> t2 : ∀ (i : Fin 30) (k : Fin 3), Continuous (t' i k)
  --> t3 : ∀ (i : Fin 30) (k : Fin 3), t' i k 0 = c 0 * c 0 * t i k
  choose d d1 d2 _ using fun i k => L (a:=DP c i k) (b:=DP c i k) (dcont cs _) (dcont cs _) (ck.fderiv_apply ℝ _) hn
  --> d : Fin 30 → Fin 3 → ℝ → ℝ
  --> d1 : ∀ (i : Fin 30) (k : Fin 3) (e : ℝ), HI (fun x => DP c i k (e • x) * DP c i k (e • x) * f x ^ 2) (d i k e)
  --> d2 : ∀ (i : Fin 30) (k : Fin 3), Continuous (d i k)
  --> a✝ : ∀ (i : Fin 30) (k : Fin 3), d i k 0 = DP c i k 0 * DP c i k 0 * n
  simp only [c1,one_mul] at a3 b3 t3
  --> a3 : n' 0 = n;  b3 : v' 0 = v;  t3 : ∀ (i : Fin 30) (k : Fin 3), t' i k 0 = t i k
  have en (e) : ∫ x, g e x^2=n' e := ((a1 e).c (fun x => by simp only [g]; ring) rfl).2
  have ev : ∀ᶠ e in 𝓝[>] 0, 0< e ∧ 0<∫ x, g e x^2 := by
    simp only [en]; /-> ⊢ ∀ᶠ (e : ℝ) in 𝓝[>] 0, 0 < e ∧ 0 < n' e -/ exact eventually_mem_nhdsWithin.and (((a2.tendsto 0).eventually (lt_mem_nhds (a3 ▸ n0))).filter_mono nhdsWithin_le_nhds)
  constructor
  --> ⊢ ∃ g, SY.IsState g
  · obtain ⟨e,a,b⟩ := ev.exists; /-> e : ℝ;  a : 0 < e;  b : 0 < ∫ (x : Cfg), g e x ^ 2 -/ exact ((gN e a).st b).imp fun _ => And.left
  --> ⊢ GE ≤ E1 + E2
  have C : Continuous fun e => (1/2*∑ i, ∑ k, ((1+e)*t' i k e+(e+e^2)*d i k e))+v' e := by fun_prop
  have := le_of_tendsto_of_tendsto (((a2.tendsto 0).const_mul GE).mono_left nhdsWithin_le_nhds) ((C.tendsto 0).mono_left nhdsWithin_le_nhds) (ev.mono fun e ⟨a,b⟩ => by
    --> e : ℝ;  x✝ : 0 < e ∧ 0 < ∫ (x : Cfg), g e x ^ 2;  a : 0 < e;  b : 0 < ∫ (x : Cfg), g e x ^ 2
    --> ⊢ (fun x => GE * n' x) e ≤ (fun e => 1 / 2 * ∑ i, ∑ k, ((1 + e) * t' i k e + (e + e ^ 2) * d i k e) + v' e) e
    beta_reduce; rw [← en]
    --> ⊢ GE * ∫ (x : Cfg), g e x ^ 2 ≤ 1 / 2 * ∑ i, ∑ k, ((1 + e) * t' i k e + (e + e ^ 2) * d i k e) + v' e
    refine ((gN e a).hom b).trans ((gN e a).E.le (((HI.all fun i => HI.all fun k => ((t1 i k e).mul _).add ((d1 i k e).mul _)).mul _).add (b1 e)) fun x => ?_)
    --> x : Cfg
    --> ⊢ ed (g e) x ≤ 1 / 2 * ∑ i, ∑ i_1, ((1 + e) * (c (e • x) * c (e • x) * DP f i i_1 x ^ 2) + (e + e ^ 2) * (DP c i i_1 (e • x) * DP c i i_1 (e • x) * f x ^ 2)) + c (e • x) * c (e • x) * (Vt x * f x ^ 2)
    refine add_le_add ?_ (le_of_eq (by simp only [g]; /-> ⊢ Vt x * (c (e • x) * f x) ^ 2 = c (e • x) * c (e • x) * (Vt x * f x ^ 2) -/ ring))
    --> ⊢ (∑ i, ∑ k, DP (g e) i k x ^ 2) / 2 ≤ …
    rw [one_div_mul_eq_div]; gcongr with i _ k; rw [gd]; /-> i : Fin 30;  a✝¹ : i ∈ univ;  k : Fin 3;  a✝ : k ∈ univ  ⊢ (c (e • x) * DP f i k x + e * DP c i k (e • x) * f x) ^ 2 ≤ (1 + e) * (c (e • x) * c (e • x) * DP f i k x ^ 2) + (e + e ^ 2) * (DP c i k (e • x) * DP c i k (e • x) * f x ^ 2) -/ linarith [mul_nonneg a.le (sq_nonneg (c (e • x)*DP f i k x-DP c i k (e • x)*f x))])
  --> this : GE * n' 0 ≤ 1 / 2 * ∑ i, ∑ k, ((1 + 0) * t' i k 0 + (0 + 0 ^ 2) * d i k 0) + v' 0
  simp [a3,b3,t3] at this; /-> this : GE * n ≤ 2⁻¹ * ∑ x, ∑ x_1, t x x_1 + v -/ nlinarith only [this,e,n0]
end
section
open Function (update)
variable {f : Cfg → ℝ}
lemma many {p V} (O : SOK p) (W : VOK p V) (h : SY.IsState f) : ∃ v, HI (fun x => (∑ i, V (x i))*f x^2) v ∧ 0≤ kx p*(TK f 0+TK f 1)+kz p*TK f 2+v+2*(trc p+2*trc (2+p)) := by
  have N := nice h
  --> N : Nice f
  have v (i : Fin 30) := N.w (w:=fun x => V (x i)) (W.c.comp (continuous_apply i))
  --> v : ∀ (i : Fin 30), HI (fun x => V (x i) * f x ^ 2) (∫ (x : Cfg), V (x i) * f x ^ 2)
  refine ⟨_,(HI.all v).c (fun x => sum_mul _ _ _) rfl,?_⟩
  --> ⊢ 0 ≤ (… + ∑ i, ∫ (x : Cfg), V (x i) * f x ^ 2) + 2 * (trc p + 2 * trc (2 + p))
  obtain ⟨w,a,b⟩ := HI.bsum (s:=({-1,0,1} : Finset ℤ)) fun n _ => HI.bsum (s:=univ) fun b _ => HI.bsum (s:=range (nk (chn p n))) fun a _ =>
    pauli N h.2.2.2 (by simpa using (PHi O n b a (continuous_const (y:=1))).1) (PHb p n b a).1 (PHb p n b a).2.choose_spec
  --> w : ℝ
  --> a : HI (fun x => ∑ i ∈ {-1, 0, 1}, ∑ i_1, ∑ i_2 ∈ range (nk (chn p i)), ∑ i_3, ga 1 0 (x i_3) * (∫ (y : Space), PH p i i_1 i_2 y * f (update x i_3 y)) ^ 2) w
  --> b : w ≤ ∑ i ∈ {-1, 0, 1}, ∑ i_1, ∑ i_2 ∈ range (nk (chn p i)), 2 * ∫ (x : Space), PH p i i_1 i_2 x ^ 2
  simp only [← mul_sum,PHn O] at b; simp [chn] at b
  --> b : w ≤ 2 * (2 * π * (trc (2 + p) + (trc p + trc (2 + p))))
  have := (((HI.all fun i => slice1 i (((((N.t i 0).add (N.t i 1)).mul (kx p)).add ((N.t i 2).mul (kz p))).add (v i))).mul (2*π)).add a).pos fun x => by
    --> x : Cfg
    --> ⊢ 0 ≤ (2 * π * ∑ i, ga 1 0 (x i) * ∫ (y : Space), kx p * (DP f i 0 (update x i y) ^ 2 + DP f i 1 (update x i y) ^ 2) + kz p * DP f i 2 (update x i y) ^ 2 + V (update x i y i) * f (update x i y) ^ 2) + ∑ i ∈ {-1, 0, 1}, ∑ i_1, ∑ i_2 ∈ range (nk (chn p i)), ∑ i_3, ga 1 0 (x i_3) * (∫ (y : Space), PH p i i_1 i_2 y * f (update x i_3 y)) ^ 2
    simp only [sum_comm (t:=(univ : Finset (Fin 30)))]; rw [mul_sum,← sum_add_distrib]; refine sum_nonneg fun i _ => ?_
    --> i : Fin 30;  x✝ : i ∈ univ
    --> ⊢ 0 ≤ 2 * π * (ga 1 0 (x i) * …) + ∑ x_1 ∈ {-1, 0, 1}, ∑ x_2, ∑ x_3 ∈ range (nk (chn p x_1)), ga 1 0 (x i) * (∫ (y : Space), PH p x_1 x_2 x_3 y * f (update x i y)) ^ 2
    have S : ContDiff ℝ (⊤:ℕ∞) fun y => f (update x i y) := N.s.comp (contDiff_update _ x i)
    have d (k y) : D1 (fun y => f (update x i y)) k y=DP f i k (update x i y) := by
      refine (dline (sdiff' S) _ _).unique ((dline (sdiff' N.s) _ _).congr_of_eventuallyEq (.of_forall fun t => congrArg f (funext fun l => ?_)))
      --> t : ℝ;  l : Fin 30  ⊢ update x i (y + t • ee k) l = (update x i y + t • Pi.single i (ee k)) l
      by_cases e : l=i <;> simp [e]
    have := mul_nonneg (ga0 (x i)).le (onebody O W S (N.k.comp_isClosedEmbedding (isClosedEmbedding_update x i)))
    --> this : 0 ≤ ga 1 0 (x i) * ((2 * π * ∫ (x_1 : Space), dns p V (fun y => f (update x i y)) x_1) + ∑ n ∈ {-1, 0, 1}, ∑ b, ∑ a ∈ range (nk (chn p n)), (∫ (x_1 : Space), PH p n b a x_1 * f (update x i x_1)) ^ 2)
    simp only [dns,d] at this; simp only [← mul_sum,Function.update_self]; /-> this : 0 ≤ ga 1 0 (x i) * ((2 * π * ∫ (x_1 : Space), kx p * (DP f i 0 (update x i x_1) ^ 2 + DP f i 1 (update x i x_1) ^ 2) + kz p * DP f i 2 (update x i x_1) ^ 2 + V x_1 * f (update x i x_1) ^ 2) + …)  ⊢ 0 ≤ 2 * π * (ga 1 0 (x i) * ∫ (y : Space), … + V y * f (update x i y) ^ 2) + ga 1 0 (x i) * ∑ i_1 ∈ {-1, 0, 1}, ∑ i_2, ∑ i_3 ∈ range (nk (chn p i_1)), (∫ (y : Space), PH p i_1 i_2 i_3 y * f (update x i y)) ^ 2 -/ linarith
  --> this : 0 ≤ 2 * π * ∑ i, (kx p * (TT f i 0 + TT f i 1) + kz p * TT f i 2 + ∫ (x : Cfg), V (x i) * f x ^ 2) + w
  simp only [sum_add_distrib,← mul_sum] at this
  --> this : 0 ≤ 2 * π * (kx p * (∑ x, TT f x 0 + ∑ x, TT f x 1) + kz p * ∑ i, TT f i 2 + ∑ x, ∫ (x_1 : Cfg), V (x_1 x) * f x_1 ^ 2) + w
  refine nonneg_of_mul_nonneg_right ?_ pi_pos; unfold TK; /-> ⊢ 0 ≤ π * ((kx p * (∑ i, TT f i 0 + ∑ i, TT f i 1) + kz p * ∑ i, TT f i 2 + ∑ i, ∫ (x : Cfg), V (x i) * f x ^ 2) + 2 * (trc p + 2 * trc (2 + p))) -/ linarith
def SC (a : ℝ) (x : Cfg) : Cfg := fun i => sc a (x i)
lemma scs (a x y) : sc a x-sc a y=sc a (x-y) := by ext k; /-> k : Fin 3  ⊢ (sc a x - sc a y).ofLp k = (sc a (x - y)).ofLp k -/ fin_cases k <;> simp [sc,mul_sub]
lemma sci {a} (h : a≠0) (x) : sc a⁻¹ (sc a x)=x := by ext k; /-> k : Fin 3  ⊢ (sc a⁻¹ (sc a x)).ofLp k = x.ofLp k -/ fin_cases k <;> simp [sc,h]
lemma sca (a z) : sc a (axp z)=axp z := by simp [sc,axp]
lemma virial (h : SY.IsState f) {a : ℝ} (a0 : a≠0) : ∃ v, HI (fun x => Vt (SC a x)*f x^2) v ∧ GE≤((TK f 0+TK f 1)/a^2+TK f 2)/2+v := by
  have N := nice h
  --> N : Nice f
  let L : Cfg ≃ₗ[ℝ] Cfg := {
    toFun := SC a, invFun := SC a⁻¹
    map_add' := fun x y => by ext i k; /-> x y : Cfg;  i : Fin 30;  k : Fin 3  ⊢ (SC a (x + y) i).ofLp k = ((SC a x + SC a y) i).ofLp k -/ fin_cases k <;> simp [SC,sc,mul_add]
    map_smul' := fun x y => by ext i k; /-> x : ℝ;  y : Cfg;  i : Fin 30;  k : Fin 3  ⊢ (SC a (x • y) i).ofLp k = (((RingHom.id ℝ) x • SC a y) i).ofLp k -/ fin_cases k <;> simp [SC,sc,mul_left_comm]
    left_inv := fun x => funext fun i => sci a0 _
    right_inv := fun x => funext fun i => by simpa [SC] using sci (inv_ne_zero a0) (x i) }
  let M := L.toContinuousLinearEquiv
  obtain ⟨c,c0,C⟩ : ∃ c : ℝ, 0< c ∧ ∀ {F : Cfg → ℝ} {v}, HI F v → HI (fun x => F (M x)) (c*v) := by
    have d := L.isUnit_det'.ne_zero
    --> d : LinearMap.det ↑L ≠ 0
    have e : Measure.map M volume=_ := Measure.map_linearMap_addHaar_eq_smul_addHaar volume d
    --> e : Measure.map (⇑M) volume = ENNReal.ofReal |(LinearMap.det ↑↑M)⁻¹| • volume
    refine ⟨_,abs_pos.2 (inv_ne_zero d),fun {F v} h => ?_⟩
    --> F : Cfg → ℝ;  v : ℝ;  h : HI F v  ⊢ HI (fun x => F (M x)) (|(LinearMap.det ↑L)⁻¹| * v)
    have I : Integrable F (Measure.map M volume) := by rw [e]; /-> ⊢ Integrable F (ENNReal.ofReal |(LinearMap.det ↑↑M)⁻¹| • volume) -/ exact h.1.smul_measure ENNReal.ofReal_ne_top
    exact ⟨I.comp_measurable M.continuous.measurable,by rw [← integral_map M.continuous.aemeasurable I.1,e,integral_smul_measure,h.2,ENNReal.toReal_ofReal (abs_nonneg _)]; /-> ⊢ |(LinearMap.det ↑↑M)⁻¹| • v = |(LinearMap.det ↑L)⁻¹| * v -/ rfl⟩
  let g (x) := f (M.symm x)
  have G : Nice g := ⟨N.s.comp M.symm.contDiff,N.k.comp_homeomorph M.symm.toHomeomorph,fun i j a b x => N.p i j a b (M.symm x)⟩
  have e (x) : g (M x)=f x := by simp [g]
  have d (i k x) : DP g i k (M x)=(if k=2 then 1 else a⁻¹)*DP f i k x := by
    have : M.symm (Pi.single i (ee k))=(if k=2 then 1 else a⁻¹) • (Pi.single i (ee k) : Cfg) := by
      change SC a⁻¹ _=_; ext j l; /-> j : Fin 30;  l : Fin 3  ⊢ (SC a⁻¹ (Pi.single i (ee k)) j).ofLp l = (((if k = 2 then 1 else a⁻¹) • Pi.single i (ee k)) j).ofLp l -/ by_cases e : j=i <;> fin_cases k <;> fin_cases l <;> simp [SC,sc,ee,e]
    change fderiv ℝ (f ∘ M.symm) _ _=_; rw [M.symm.comp_right_fderiv]
    --> ⊢ (fderiv ℝ f (M.symm (M x)) ∘SL ↑M.symm) (Pi.single i (ee k)) = (if k = 2 then 1 else a⁻¹) * DP f i k x
    simp only [ContinuousLinearMap.comp_apply,ContinuousLinearEquiv.coe_coe,this,map_smul,M.symm_apply_apply]; /-> ⊢ (if k = 2 then 1 else a⁻¹) • (fderiv ℝ f x) (Pi.single i (ee k)) = (if k = 2 then 1 else a⁻¹) * DP f i k x -/ rfl
  have n := (C G.n).2; have v := C G.V; simp only [e,h.2.2.2] at n v
  --> n : 1 = c * ∫ (x : Cfg), g x ^ 2;  v : HI (fun x => Vt (M x) * f x ^ 2) (c * mean Vt g)
  have t (k) : c*TK g k=(if k=2 then 1 else a⁻¹)^2*TK f k := by
    simp only [TK,mul_sum]; refine sum_congr rfl fun i _ => ?_
    --> i : Fin 30;  x✝ : i ∈ univ  ⊢ c * TT g i k = (if k = 2 then 1 else a⁻¹) ^ 2 * TT f i k
    rw [← (C (G.t i k)).2]; /-> ⊢ ∫ (x : Cfg), (fun x => DP g i k (M x) ^ 2) x = (if k = 2 then 1 else a⁻¹) ^ 2 * TT f i k -/ simp only [d,mul_pow,integral_const_mul,TT]
  refine ⟨_,v,?_⟩
  --> ⊢ GE ≤ ((TK f 0 + TK f 1) / a ^ 2 + TK f 2) / 2 + c * mean Vt g
  have H := G.hom (by nlinarith only [n,c0]); unfold En at H
  --> H : GE * ∫ (x : Cfg), g x ^ 2 ≤ (TK g 0 + TK g 1 + TK g 2) / 2 + mean Vt g
  have t0 := t 0; have t1 := t 1; have t2 := t 2; simp at t0 t1 t2
  --> t0 : c * TK g 0 = (a ^ 2)⁻¹ * TK f 0;  t1 : c * TK g 1 = (a ^ 2)⁻¹ * TK f 1;  t2 : c * TK g 2 = TK f 2
  linear_combination c*H+GE*n+(t0+t1+t2)/2
def aa := √1.000002
lemma aa2 : aa^2=1.000002 := sq_sqrt (by norm_num)
lemma geo {x : Space} (h : x≠0) : ∃ s, 0≤ s ∧ s≤1 ∧ tt x=s*‖x‖^2 ∧ ∀ a, ‖sc a x‖=‖x‖*√(1+(a^2-1)*s) := by
  have r := norm_pos_iff.2 h
  --> r : 0 < ‖x‖
  refine ⟨tt x/‖x‖^2,by unfold tt; positivity,(div_le_one (by positivity)).2 (by rw [nsq,tt]; nlinarith),by field_simp,fun a => ?_⟩
  --> a : ℝ  ⊢ ‖sc a x‖ = ‖x‖ * √(1 + (a ^ 2 - 1) * (tt x / ‖x‖ ^ 2))
  rw [← sqrt_sq (norm_nonneg (sc a x)),show ‖sc a x‖^2=‖x‖^2*(1+(a^2-1)*(tt x/‖x‖^2)) by field_simp; simp [nsq,sc,tt]; ring,sqrt_mul (sq_nonneg _),sqrt_sq r.le]
lemma isq {s : ℝ} (a : 0≤ s) (b : s≤1) : 1000000*(1-1/√(1+(aa^2-1)*s))≤ s ∧ s-0.00001≤1000000*(1-1/√(1+(aa^2-1)*s)) := by
  rw [aa2]; have e := sq_sqrt (x:=1+(1.000002-1)*s) (by linarith); have y1 := one_le_sqrt.2 (show 1≤1+(1.000002-1)*s by linarith)
  --> e : √(1 + (1.000002 - 1) * s) ^ 2 = 1 + (1.000002 - 1) * s;  y1 : 1 ≤ √(1 + (1.000002 - 1) * s)
  --> ⊢ 1000000 * (1 - 1 / √(1 + (1.000002 - 1) * s)) ≤ s ∧ s - 1e-5 ≤ 1000000 * (1 - 1 / √(1 + (1.000002 - 1) * s))
  generalize √_=y at *
  --> y : ℝ;  e : y ^ 2 = 1 + (1.000002 - 1) * s;  y1 : 1 ≤ y
  --> ⊢ 1000000 * (1 - 1 / y) ≤ s ∧ s - 1e-5 ≤ 1000000 * (1 - 1 / y)
  have : y≤1.000001 := by nlinarith
  have u : 2-y≤1/y := by rw [le_div_iff₀ (by linarith)]; /-> ⊢ (2 - y) * y ≤ 1 -/ nlinarith
  have v : 1/y≤2-y+(y-1)^2 := by rw [div_le_iff₀ (by linarith)]; /-> ⊢ 1 ≤ (2 - y + (y - 1) ^ 2) * y -/ nlinarith [pow_nonneg (sub_nonneg.2 y1) 3]
  constructor <;> nlinarith
lemma ptE {x : Space} (h : x≠0) {l g u L : ℝ} (l0 : 0< l) (g0 : 0< g) (u0 : 0≤ u) (a : l≤ g*(l+u)) (b : l+0.00001*u≤ L) : l*(1/‖sc g x‖)≤(L+1000000*u)*(1/‖x‖)-1000000*u*(1/‖sc aa x‖) := by
  obtain ⟨s,s0,s1,_,e⟩ := geo h
  --> s : ℝ;  s0 : 0 ≤ s;  s1 : s ≤ 1;  left✝ : tt x = s * ‖x‖ ^ 2
  --> e : ∀ (a : ℝ), ‖sc a x‖ = ‖x‖ * √(1 + (a ^ 2 - 1) * s)
  have s2 := sub_nonneg.2 s1
  --> s2 : 0 ≤ 1 - s
  have p : 0≤ s*(1-s)*(1-g)^2 := by positivity
  have q : 0<1+(g-1)*s := by rcases s0.eq_or_lt with h|h <;> nlinarith
  have A : l/√(1+(g^2-1)*s)≤ l+u*s := by
    refine (div_le_div_of_nonneg_left l0.le q (le_sqrt_of_sq_le (by linarith))).trans ?_
    --> ⊢ l / (1 + (g - 1) * s) ≤ l + u * s
    rw [div_le_iff₀ q]; refine le_of_mul_le_mul_left ?_ g0; /-> ⊢ g * l ≤ g * ((l + u * s) * (1 + (g - 1) * s)) -/ linear_combination s*(1+(g-1)*s)*a+l*p
  rw [e,e]; /-> ⊢ l * (1 / (‖x‖ * √(1 + (g ^ 2 - 1) * s))) ≤ (L + 1000000 * u) * (1 / ‖x‖) - 1000000 * u * (1 / (‖x‖ * √(1 + (aa ^ 2 - 1) * s))) -/ linear_combination 1/‖x‖*(A+u*(isq s0 s1).2+b)
lemma ptN {x : Space} (h : x≠0) {u : ℝ} (u0 : 0≤ u) : (1+1000000*u)*(1/‖x‖)-1000000*u*(1/‖sc aa x‖)≤ soft u (tt x) (‖x‖^2)+sg*(1+3*u)*(1/‖x‖^2) := by
  obtain ⟨s,s0,s1,t,e⟩ := geo h
  --> s : ℝ;  s0 : 0 ≤ s;  s1 : s ≤ 1;  t : tt x = s * ‖x‖ ^ 2
  --> e : ∀ (a : ℝ), ‖sc a x‖ = ‖x‖ * √(1 + (a ^ 2 - 1) * s)
  have r0 := norm_pos_iff.2 h; have := sg0
  --> r0 : 0 < ‖x‖;  this : 0 < sg
  rw [e,t,soft]; generalize ‖x‖=r at r0 ⊢
  --> r : ℝ;  r0 : 0 < r
  --> ⊢ (1 + 1000000 * u) * (1 / r) - 1000000 * u * (1 / (r * √(1 + (aa ^ 2 - 1) * s))) ≤ 1 / √(r ^ 2 + sg ^ 2) + u * (s * r ^ 2) / √(r ^ 2 + sg ^ 2) ^ 3 + sg * (1 + 3 * u) * (1 / r ^ 2)
  have a : √(r^2+sg^2)≤ r+sg := (sqrt_le_left (by positivity)).2 (by nlinarith)
  have A : 1/r-sg/r^2≤1/√(r^2+sg^2) := by
    refine le_trans (b:=1/(r+sg)) ?_ (by gcongr); field_simp; /-> ⊢ (r - sg) * (r + sg) ≤ r ^ 2 -/ nlinarith
  have B : 1/r-3*sg/r^2≤ r^2/√(r^2+sg^2)^3 := by
    refine le_trans (b:=r^2/(r+sg)^3) ?_ (by gcongr); field_simp; rw [← sub_nonneg]; ring_nf; /-> ⊢ 0 ≤ r * sg ^ 3 * 8 + r ^ 2 * sg ^ 2 * 6 + sg ^ 4 * 3 -/ positivity
  linear_combination u/r*(isq s0 s1).1+A+u*s*B+3*u*sg/r^2*s1
lemma side {p L} (K : KOK) (P : POK p) (O : SOK p) (a : lam p≤ gam p*(lam p+tau p)) (b : lam p+0.00001*tau p≤ L) (h : SY.IsState f) : Elo p≤ En f+(L-1)*mean Wp f+1000000*tau p*(En f-GE) := by
  have N := nice h; have T := P.t; have l := P.l; have s0 := sg0
  --> N : Nice f;  T : 0 ≤ tau p;  l : 0 < lam p;  s0 : 0 < sg
  obtain ⟨V,W,S⟩ := Vex K P O; choose s s1 s2 using S
  --> V : Space → ℝ;  W : VOK p V;  s : Space → ℝ;  s1 : ∀ (x : Space), 0 < s x
  --> s2 : ∀ (x : Space), V x = V1 p (s x) x
  obtain ⟨v,v1,v2⟩ := many O W h
  --> v : ℝ;  v1 : HI (fun x => (∑ i, V (x i)) * f x ^ 2) v
  --> v2 : 0 ≤ kx p * (TK f 0 + TK f 1) + kz p * TK f 2 + v + 2 * (trc p + 2 * trc (2 + p))
  obtain ⟨w,w1,w2⟩ := virial h (a:=aa) (by unfold aa; /-> ⊢ √1.000002 ≠ 0 -/ positivity)
  --> w : ℝ;  w1 : HI (fun x => Vt (SC aa x) * f x ^ 2) w
  --> w2 : GE ≤ ((TK f 0 + TK f 1) / aa ^ 2 + TK f 2) / 2 + w
  obtain ⟨d,d1,d2⟩ := hardy2 N
  --> d : ℝ;  d1 : HI (fun x => (∑ i, Hd (x i)) * f x ^ 2) d;  d2 : d ≤ 124 * (TK f 0 + TK f 1 + TK f 2)
  have := v1.ale (((((N.V.mul (1+1000000*tau p)).sub (w1.mul (1000000*tau p))).add (N.W.mul (L-1))).add (d1.mul (sg*(1+3*tau p)))).add (N.n.mul (30*mu p+lam p*DD p/2))) (by
    --> ⊢ ∀ᵐ (x : Cfg), (∑ i, V (x i)) * f x ^ 2 ≤ (1 + 1000000 * tau p) * (Vt x * f x ^ 2) - 1000000 * tau p * (Vt (SC aa x) * f x ^ 2) + (L - 1) * (Wp x * f x ^ 2) + sg * (1 + 3 * tau p) * ((∑ i, Hd (x i)) * f x ^ 2) + (30 * mu p + lam p * DD p / 2) * f x ^ 2
    have A : ∀ᵐ x : Cfg, ∀ i j, j< i → x i≠x j := by
      simp only [eventually_all]; intro i j k
      --> i j : Fin 30;  k : j < i  ⊢ ∀ᵐ (x : Cfg), x i ≠ x j
      filter_upwards [aek volume (fun x : Cfg => x i 0-x j 0) ⟨fun _ _ => by simp; ring,fun _ _ => by simp; ring⟩ (Pi.single i (ee 0)) (by simp [k.ne,ee])] with x h e; /-> x : Cfg;  h : (x i).ofLp 0 - (x j).ofLp 0 ≠ 0;  e : x i = x j  ⊢ False -/ simp [e] at h
    filter_upwards [A,ae_all_iff.2 fun i => ae_all_iff.2 fun a => aei i (axp (Rn a))] with x A B
    --> x : Cfg;  A : ∀ (i j : Fin 30), j < i → x i ≠ x j;  B : ∀ (i : Fin 30) (i_1 : ℕ), x i ≠ axp (Rn i_1)
    have o := onsager K p (fun k h => (P.q k h).2) (fun i => sc (gam p) (x i)) (fun i => s (x i)) (fun i => s1 _) fun i j k e => A i j k (Function.LeftInverse.injective (sci P.g.ne') e)
    --> o : ∑ i, (Hv p (s (x i)) (sc (gam p) (x i)) - slf (s (x i)) / 2) - DD p / 2 ≤ ∑ i, ∑ j < i, 1 / ‖sc (gam p) (x i) - sc (gam p) (x j)‖
    have e := sum_le_sum (s:=univ) fun i _ => sum_le_sum (s:=Iio i) fun j k => ptE (sub_ne_zero.2 (A i j (mem_Iio.1 k))) l P.g T a b
    --> e : ∑ i, ∑ i_1 < i, lam p * (1 / ‖sc (gam p) (x i - x i_1)‖) ≤ ∑ i, ∑ i_1 < i, ((L + 1000000 * tau p) * (1 / ‖x i - x i_1‖) - 1000000 * tau p * (1 / ‖sc aa (x i - x i_1)‖))
    have n := sum_le_sum (s:=univ) fun i _ => sum_le_sum (s:=range 3) fun a _ => mul_le_mul_of_nonneg_left (ptN (sub_ne_zero.2 (B i a)) T) (Zn0 a)
    --> n : ∑ i, ∑ i_1 ∈ range 3, Zn i_1 * ((1 + 1000000 * tau p) * (1 / ‖x i - axp (Rn i_1)‖) - 1000000 * tau p * (1 / ‖sc aa (x i - axp (Rn i_1))‖)) ≤ ∑ i, ∑ i_1 ∈ range 3, Zn i_1 * (soft (tau p) (tt (x i - axp (Rn i_1))) (‖x i - axp (Rn i_1)‖ ^ 2) + sg * (1 + 3 * tau p) * (1 / ‖x i - axp (Rn i_1)‖ ^ 2))
    simp only [← scs,sca,mul_sub,mul_add (Zn _),mul_left_comm (Zn _),sum_add_distrib,sum_sub_distrib,← mul_sum,show ∀ x z, tt (x-axp z)=tt x by simp [tt,axp]] at e n o
    --> e : lam p * ∑ i, ∑ i_1 < i, 1 / ‖sc (gam p) (x i) - sc (gam p) (x i_1)‖ ≤ (L + 1000000 * tau p) * ∑ i, ∑ i_1 < i, 1 / ‖x i - x i_1‖ - 1000000 * tau p * ∑ i, ∑ i_1 < i, 1 / ‖sc aa (x i) - sc aa (x i_1)‖
    --> n : (1 + 1000000 * tau p) * ∑ i, ∑ i_1 ∈ range 3, Zn i_1 * (1 / ‖x i - axp (Rn i_1)‖) - 1000000 * tau p * ∑ i, ∑ i_1 ∈ range 3, Zn i_1 * (1 / ‖sc aa (x i) - axp (Rn i_1)‖) ≤ ∑ x_1, ∑ x_2 ∈ range 3, Zn x_2 * soft (tau p) (tt (x x_1)) (‖x x_1 - axp (Rn x_2)‖ ^ 2) + sg * (1 + 3 * tau p) * ∑ i, ∑ i_1 ∈ range 3, Zn i_1 * (1 / ‖x i - axp (Rn i_1)‖ ^ 2)
    --> o : ∑ x_1, Hv p (s (x x_1)) (sc (gam p) (x x_1)) - ∑ x_1, slf (s (x x_1)) / 2 - DD p / 2 ≤ …
    simp only [s2,V1,Vt,Wp,Vn,VS,Hd,SC,sum_add_distrib,sum_sub_distrib,← mul_sum,sum_const,card_univ,Fintype.card_fin,nsmul_eq_mul]
    linear_combination f x^2*(lam p*o+e+n))
  --> this : v ≤ (1 + 1000000 * tau p) * mean Vt f - 1000000 * tau p * w + (L - 1) * mean Wp f + sg * (1 + 3 * tau p) * d + (30 * mu p + lam p * DD p / 2) * ∫ (x : Cfg), f x ^ 2
  rw [h.2.2.2] at this; rw [show aa^2=500001/500000 by rw [aa2]; norm_num] at w2; unfold kx kz at v2; rw [show (0.999:ℝ)=999/1000 by norm_num] at v2; unfold Elo En
  --> v2 : 0 ≤ (1 / 2 - 124 * sg * (1 + 3 * tau p) + 999 / 1000 * tau p) * (TK f 0 + TK f 1) + (1 / 2 - 124 * sg * (1 + 3 * tau p)) * TK f 2 + v + 2 * (trc p + 2 * trc (2 + p))
  --> w2 : GE ≤ ((TK f 0 + TK f 1) / (500001 / 500000) + TK f 2) / 2 + w
  --> this : v ≤ … + (30 * mu p + lam p * DD p / 2) * 1
  --> ⊢ -30 * mu p - lam p * DD p / 2 - 2 * (trc p + 2 * trc (2 + p)) ≤ (TK f 0 + TK f 1 + TK f 2) / 2 + mean Vt f + (L - 1) * mean Wp f + 1000000 * tau p * ((TK f 0 + TK f 1 + TK f 2) / 2 + mean Vt f - GE)
  linarith [mul_le_mul_of_nonneg_left w2 T,mul_le_mul_of_nonneg_left d2 (show 0≤ sg*(1+3*tau p) by positivity),mul_nonneg T (TK0 f 0),mul_nonneg T (TK0 f 1)]
lemma final (X : ∃ g, SY.IsState g) {lo up c d k l : ℝ} (c0 : 0< c) (d0 : 0< d) (k0 : 0≤ k) (l0 : 0≤ l) (A : ∀ f, SY.IsState f → c*(lo-mean Wp f)≤ k*(En f-GE)) (B : ∀ f, SY.IsState f → d*(mean Wp f-up)≤ l*(En f-GE)) : lo≤ quantity ∧ quantity≤ up := by
  let S := {a | ∃ ε>0, ∀ ψ, SY.IsState ψ → SY.energy ψ≤ SY.groundEnergy+ε → a≤ mean Wp ψ}
  have q {c k e x y : ℝ} (c0 : 0< c) (k0 : 0≤ k) (e0 : 0< e) (a : c*x≤ k*y) (b : y≤ c*e/(k+1)) : x≤ e := by
    refine le_of_mul_le_mul_left (a.trans ((mul_le_mul_of_nonneg_left b k0).trans ?_)) c0; field_simp; /-> ⊢ k ≤ k + 1 -/ linarith
  have a (e) (h : 0< e) : lo-e ∈ S := ⟨c*e/(k+1),by positivity,fun f s b => by
    --> e : ℝ;  h : 0 < e;  f : (Fin 30 → Space) → ℝ;  s : SY.IsState f
    --> b : SY.energy f ≤ SY.groundEnergy + c * e / (k + 1)  ⊢ lo - e ≤ mean Wp f
    linarith [q c0 k0 h (A f s) (by rw [enE s] at b; unfold GE; /-> b : En f + nuclearRepulsion nuclei ≤ SY.groundEnergy + c * e / (k + 1)  ⊢ En f - (SY.groundEnergy - nuclearRepulsion nuclei) ≤ c * e / (k + 1) -/ linarith)]⟩
  have b : ∀ x ∈ S, x≤ up := by
    rintro x ⟨e,e0,h⟩; refine le_of_forall_pos_le_add fun t t0 => ?_
    --> x e : ℝ;  e0 : e > 0
    --> h : ∀ (ψ : (Fin 30 → Space) → ℝ), SY.IsState ψ → SY.energy ψ ≤ SY.groundEnergy + e → x ≤ mean Wp ψ
    --> t : ℝ;  t0 : 0 < t  ⊢ x ≤ up + t
    obtain ⟨_,⟨f,s,rfl⟩,b⟩ := exists_lt_of_csInf_lt (Set.Nonempty.image SY.energy (s:={f | SY.IsState f}) X) (lt_add_of_pos_right SY.groundEnergy (show 0< min e (d*t/(l+1)) by positivity))
    --> f : (Fin 30 → Space) → ℝ;  s : f ∈ {f | SY.IsState f}
    --> b : SY.energy f < SY.groundEnergy + min e (d * t / (l + 1))
    linarith [h f s (by linarith [min_le_left e (d*t/(l+1))]),q d0 l0 t0 (B f s) (by rw [enE s] at b; unfold GE; /-> b : En f + nuclearRepulsion nuclei < SY.groundEnergy + min e (d * t / (l + 1))  ⊢ En f - (SY.groundEnergy - nuclearRepulsion nuclei) ≤ d * t / (l + 1) -/ linarith [min_le_right e (d*t/(l+1))])]
  change lo≤ sSup S ∧ sSup S≤ up
  exact ⟨le_of_forall_pos_le_add fun e h => by linarith [le_csSup ⟨up,b⟩ (a e h)],csSup_le ⟨_,a 1 one_pos⟩ b⟩
theorem main : Facts → Claim (130.79106) ∧ ¬Claim (345.96895) := by
  rintro ⟨B,N,E,⟨k1,k2,k3,n1⟩,A,C,L,⟨z5,z4,t1,g1,l1,l0,t0,g0,gl⟩,⟨lo,up⟩,_⟩
  --> B : ∀ a < nb, 0 < bw a;  N : ∀ s < 2, ∀ i < 15, 0 < nr s i;  E : E1 + E2 ≤ Eup;  k1 : 0 < kN
  --> k2 : 0 < ka 2;  k3 : ka 1 ^ 2 ≤ 4 * ka 0 * ka 2;  n1 : 0 < nx - 1
  --> A : ∀ p < 2, 0 < lam p ∧ 0 ≤ tau p ∧ 0 < gam p ∧ 0 < Rb p ∧ 0 ≤ mu p - 31 * (1 + tau p) / Rb p - lam p * slf 1000000000000 / 2 ∧ gr p 0 = 0 ∧ Rb p ≤ gr p nx ∧ gz p 0 ≤ -6 - Rb p ∧ Rb p + 4 ≤ gz p nz ∧ (∀ k < nq, 0 ≤ qq p k ∧ 0 < qw p k) ∧ (∀ i < nx, gr p i < gr p (i + 1)) ∧ ∀ j < nz, gz p j < gz p (j + 1)
  --> C : ∀ p < 2, 0 ≤ kx p ∧ 0 ≤ kz p ∧ ∀ j < nz, ∀ i < nx, 0 < sm p j i ∧ 0 < kap p j i ∧ 0 < tx p j i ∧ 0 < tz p j i
  --> L : ∀ h < 6, (∀ c < NN, 0 < LU h c 0 0) ∧ (∀ a < np h, ng h a < NN) ∧ psd (np h) fun a b => (if a = b then be h a else 0) - ∑ k ∈ range (nk h), Cy h k a * Cy h k b - ∑ c ∈ range NN, WW h c a * WW h c b / LU h c 0 0
  --> z5 : nk 5 = 0;  z4 : nk 4 = 0;  t1 : tau 1 = 0;  g1 : gam 1 = 1;  l1 : 1 < lam 1
  --> l0 : lam 0 + 1e-5 < 1;  t0 : tau 0 ≤ 1;  g0 : gam 0 ≤ 1;  gl : lam 0 ≤ gam 0 * (lam 0 + tau 0)
  --> right✝ : True;  lo : 130.79106 ≤ (Elo 1 - Eup) / (lam 1 - 1)
  --> up : (Eup - Elo 0) / (1 - lam 0 - 1e-5) < 345.96895
  have K : KOK := ⟨k1,k2,k3⟩
  have H (p) (h : p<2) : POK p ∧ SOK p := by
    obtain ⟨a,b,c,d,e,f,g,i,j,q,r,z⟩ := A p h; obtain ⟨x,y,C⟩ := C p h
    --> a : 0 < lam p;  b : 0 ≤ tau p;  c : 0 < gam p;  d : 0 < Rb p
    --> e : 0 ≤ mu p - 31 * (1 + tau p) / Rb p - lam p * slf 1000000000000 / 2;  f : gr p 0 = 0
    --> g : Rb p ≤ gr p nx;  i : gz p 0 ≤ -6 - Rb p;  j : Rb p + 4 ≤ gz p nz
    --> q : ∀ k < nq, 0 ≤ qq p k ∧ 0 < qw p k;  r : ∀ i < nx, gr p i < gr p (i + 1)
    --> z : ∀ j < nz, gz p j < gz p (j + 1);  x : 0 ≤ kx p;  y : 0 ≤ kz p
    --> C : ∀ j < nz, ∀ i < nx, 0 < sm p j i ∧ 0 < kap p j i ∧ 0 < tx p j i ∧ 0 < tz p j i
    refine ⟨⟨a,b,c,d,e,f,g,i,j,q⟩,h,by omega,fun j u i v => ?_,L,by interval_cases p; exacts [z4,z5],x,y,r,z⟩
    --> j : ℕ;  u : j < nz;  i : ℕ;  v : i < nx  ⊢ COK p j i
    obtain ⟨a,b,c,d⟩ := C j u i v
    --> a : 0 < sm p j i;  b : 0 < kap p j i;  c : 0 < tx p j i;  d : 0 < tz p j i
    exact ⟨f ▸ gmon r i.zero_le v.le,r i v,z j u,x,a,b,c,d⟩
  obtain ⟨X,U⟩ := upper B N
  --> X : ∃ g, SY.IsState g;  U : GE ≤ E1 + E2
  obtain ⟨P0,O0⟩ := H 0 (by omega); obtain ⟨P1,O1⟩ := H 1 (by omega)
  --> P0 : POK 0;  O0 : SOK 0;  P1 : POK 1;  O1 : SOK 1
  have c : 0< lam 1-1 := by linarith
  have d : 0<1-lam 0-0.00001 := by linarith
  refine (final X (k:=1) (l:=1+1000000*tau 0) c d zero_le_one (by linarith [P0.t]) (fun f h => ?_) (fun f h => ?_)).imp lo.trans fun h => not_le.2 (lt_of_le_of_lt h up)
  --> f : (Fin 30 → Space) → ℝ;  h : SY.IsState f
  --> ⊢ (lam 1 - 1) * ((Elo 1 - Eup) / (lam 1 - 1) - mean Wp f) ≤ 1 * (En f - GE)
  · have := side (L:=lam 1) K P1 O1 (by simp [t1,g1]) (by simp [t1]) h
    --> this : Elo 1 ≤ En f + (lam 1 - 1) * mean Wp f + 1000000 * tau 1 * (En f - GE)
    rw [t1] at this; rw [mul_sub,mul_div_cancel₀ _ c.ne']; /-> this : Elo 1 ≤ En f + (lam 1 - 1) * mean Wp f + 1000000 * 0 * (En f - GE)  ⊢ Elo 1 - Eup - (lam 1 - 1) * mean Wp f ≤ 1 * (En f - GE) -/ linarith
  --> f : (Fin 30 → Space) → ℝ;  h : SY.IsState f
  --> ⊢ (1 - lam 0 - 1e-5) * (mean Wp f - (Eup - Elo 0) / (1 - lam 0 - 1e-5)) ≤ (1 + 1000000 * tau 0) * (En f - GE)
  · have := side (L:=lam 0+0.00001) K P0 O0 gl (by linarith) h
    --> this : Elo 0 ≤ En f + (lam 0 + 1e-5 - 1) * mean Wp f + 1000000 * tau 0 * (En f - GE)
    rw [mul_sub,mul_div_cancel₀ _ d.ne']; /-> ⊢ (1 - lam 0 - 1e-5) * mean Wp f - (Eup - Elo 0) ≤ (1 + 1000000 * tau 0) * (En f - GE) -/ linarith
end
end
```
